# HeSi¹³⁺: spin contact: bounds proved in Lean

## Problem

I want rigorous lower and upper bounds on the Fermi contact spin density in the lowest state of HeSi¹³⁺ with its nuclei 0.7 bohr apart, among the states with 2 of the 3 spins up. That is the density of spin-up electrons less that of spin-down electrons at the silicon nucleus at (0, 0, -0.087), in bohr⁻³. The Hamiltonian is the nonrelativistic Coulomb one, with fixed point nuclei, whose positions the Lean file below gives in bohr. If the lowest level is degenerate, I want the least value over its real wave functions.

## Result

The exact value is between -2462.6 and 4925.21.

## The claim in Lean 4

```lean
import Mathlib

open MeasureTheory

abbrev Space := EuclideanSpace ℝ (Fin 3)

/-- `N` quantum particles: their masses, their potential energy, and a condition on their wave function. -/
structure Particles (N : ℕ) where
  mass : Fin N → ℝ
  potential : (Fin N → Space) → ℝ
  Allowed : ((Fin N → Space) → ℝ) → Prop

def Particles.IsState {N : ℕ} (S : Particles N) (ψ : (Fin N → Space) → ℝ) : Prop :=
  ContDiff ℝ (⊤ : ℕ∞) ψ ∧ HasCompactSupport ψ ∧ S.Allowed ψ ∧ ∫ x, ψ x ^ 2 = 1

noncomputable def kinetic {N : ℕ} (mass : Fin N → ℝ) (ψ : (Fin N → Space) → ℝ)
    (x : Fin N → Space) : ℝ :=
  ∑ i, ∑ k, fderiv ℝ ψ x (Pi.single i (EuclideanSpace.single k 1)) ^ 2 / (2 * mass i)

noncomputable def Particles.energy {N : ℕ} (S : Particles N) (ψ : (Fin N → Space) → ℝ) : ℝ :=
  ∫ x, (kinetic S.mass ψ x + S.potential x * ψ x ^ 2)

noncomputable def Particles.groundEnergy {N : ℕ} (S : Particles N) : ℝ :=
  sInf (S.energy '' {ψ | S.IsState ψ})

/-- The Pauli principle for electrons, of which the first `up` have spin up and the rest spin down. -/
def Pauli {N : ℕ} (up : ℕ) (ψ : (Fin N → Space) → ℝ) : Prop :=
  ∀ i j : Fin N, i ≠ j → (i.val < up ↔ j.val < up) → ∀ x, ψ (x ∘ Equiv.swap i j) = -ψ x

/-- The Coulomb energy of electrons at `x`, among nuclei given as (charge, position). -/
noncomputable def coulomb {N : ℕ} (nuclei : List (ℝ × Space)) (x : Fin N → Space) : ℝ :=
  ∑ i, ((∑ j ∈ Finset.Iio i, 1 / ‖x i - x j‖) - (nuclei.map fun n => n.1 / ‖x i - n.2‖).sum)

/-- The Coulomb repulsion of the nuclei, with each pair counted once. -/
noncomputable def nuclearRepulsion : List (ℝ × Space) → ℝ
  | [] => 0
  | n :: rest => (rest.map fun m => n.1 * m.1 / ‖n.2 - m.2‖).sum + nuclearRepulsion rest

/-- `N` electrons, `up` of them with spin up, among fixed nuclei. -/
noncomputable def molecule (N up : ℕ) (nuclei : List (ℝ × Space)) : Particles N where
  mass _ := 1
  potential x := coulomb nuclei x + nuclearRepulsion nuclei
  Allowed := Pauli up

/-- The same particles, with a further condition on their wave function. -/
def Particles.restrict {N : ℕ} (S : Particles N) (P : ((Fin N → Space) → ℝ) → Prop) : Particles N :=
  { S with Allowed := fun ψ => S.Allowed ψ ∧ P ψ }

/-- The same particles, with `V` added to their potential energy. -/
def Particles.perturb {N : ℕ} (S : Particles N) (V : (Fin N → Space) → ℝ) : Particles N :=
  { S with potential := fun x => S.potential x + V x }

/-- The energy levels, by the min-max principle. They are counted from 0, with multiplicity. -/
noncomputable def Particles.level {N : ℕ} (S : Particles N) (k : ℕ) : ℝ :=
  sInf {E | ∃ ψ : Fin (k + 1) → (Fin N → Space) → ℝ, ∀ c : Fin (k + 1) → ℝ, ∑ a, c a ^ 2 = 1 →
    S.IsState (∑ a, c a • ψ a) ∧ S.energy (∑ a, c a • ψ a) ≤ E}

noncomputable def mean {N : ℕ} (f ψ : (Fin N → Space) → ℝ) : ℝ :=
  ∫ x, f x * ψ x ^ 2

/-- The value of `A` in the ground state, or its least value if there are several: the lower limit of
`A ψ` as the energy of `ψ` tends to the lowest. -/
noncomputable def Particles.groundValue {N : ℕ} (S : Particles N) (A : ((Fin N → Space) → ℝ) → ℝ) : ℝ :=
  sSup {a | ∃ ε > 0, ∀ ψ, S.IsState ψ → S.energy ψ ≤ S.groundEnergy + ε → a ≤ A ψ}

/-- The ground state's mean of a singular function, given as the limit of `f a` as `a` falls to 0. -/
noncomputable def Particles.singularMean {N : ℕ} (S : Particles N)
    (f : ℝ → (Fin N → Space) → ℝ) : ℝ :=
  Filter.liminf (fun a => S.groundValue (mean (f a))) (nhdsWithin 0 (Set.Ioi 0))

/-- As `a` falls to 0, `spike a ‖y‖` tends to Dirac's delta function in three dimensions. -/
noncomputable def spike (a r : ℝ) : ℝ :=
  3 * a ^ 2 / (4 * Real.pi * Real.sqrt (r ^ 2 + a ^ 2) ^ 5)

/-- The sum of `g` over the electrons with spin up, less its sum over those with spin down. -/
noncomputable def spinSum {N : ℕ} (up : ℕ) (g : Space → ℝ) (x : Fin N → Space) : ℝ :=
  ∑ i : Fin N, if i.val < up then g (x i) else -g (x i)

noncomputable def nuclei : List (ℝ × Space) :=
  [(14, !₂[0, 0, -0.087]), (2, !₂[0, 0, 0.613])]

noncomputable def quantity : ℝ :=
  (molecule 3 2 nuclei).singularMean fun a => spinSum 2 fun y => spike a ‖y - !₂[0, 0, -0.087]‖

def Claim (bound : ℝ) : Prop :=
  bound ≤ quantity
```

No numerical facts are assumed, so `Facts` below is just `True`.

## Proof

Comments that start with `-->` or `/->` are Lean's own output: what is new in the first goal and its hypotheses before the next tactic, apart from very long entries. In them, … is a subterm that hasn't changed since that goal or hypothesis was last shown.

```lean
noncomputable section
open Filter Topology Function
abbrev X (n : ℕ) := Fin n → Space
abbrev ee (k : Fin 3) : Space := EuclideanSpace.single k 1
section
variable {n : ℕ}
def D (i : Fin n) (k : Fin 3) (f : X n → ℝ) (x : X n) := fderiv ℝ f x (Pi.single i (ee k))
def ln (i : Fin n) (k : Fin 3) (x : X n) (t : ℝ) := update x i (x i + t • ee k)
@[simp] lemma ln0 (i : Fin n) (k x) : ln i k x 0 = x := by simp [ln]
lemma hD {f : X n → ℝ} (h : ContDiff ℝ (⊤:ℕ∞) f) (i k x) :
    HasDerivAt (fun t => f (ln i k x t)) (D i k f x) 0 := by
  have e (t) : ln i k x t = x + t • (Pi.single i (ee k) : X n) := by
    funext j; /-> j : Fin n  ⊢ ln i k x t j = (x + t • Pi.single i (ee k)) j -/ by_cases h : j = i <;> simp [ln, h]
  simp only [e]
  --> ⊢ HasDerivAt (fun t => f (x + t • Pi.single i (ee k))) (D i k f x) 0
  exact (h.differentiable (by simp) x).hasFDerivAt.hasLineDerivAt _
lemma cD {f : X n → ℝ} (h : ContDiff ℝ (⊤:ℕ∞) f) (i k) : Continuous (D i k f) :=
  (h.continuous_fderiv (by simp)).clm_apply continuous_const
lemma Dmul {f g : X n → ℝ} (h : ContDiff ℝ (⊤:ℕ∞) f) (l : ContDiff ℝ (⊤:ℕ∞) g) (i k x) :
    D i k (fun x => f x*g x) x = D i k f x*g x+f x*D i k g x := by
  simpa using (hD (h.mul l) i k x).unique ((hD h i k x).mul (hD l i k x))
structure Te (f : X n → ℝ) : Prop where
  s : ContDiff ℝ (⊤:ℕ∞) f
  c : HasCompactSupport f
lemma zz {f : X n → ℝ} {x} (h : x ∉ tsupport f) : f x = 0 ∧ ∀ i k, D i k f x = 0 :=
  ⟨image_eq_zero_of_notMem_tsupport h, by simp [D, fderiv_of_notMem_tsupport ℝ h]⟩
lemma Te.cs {f g : X n → ℝ} (h : Te f) (z : ∀ x, f x = 0 → (∀ i k, D i k f x = 0) → g x = 0) : HasCompactSupport g :=
  HasCompactSupport.intro h.c fun x hx => z x (zz hx).1 (zz hx).2
lemma Te.int {f g : X n → ℝ} (h : Te f) (c : Continuous g) (z : ∀ x, f x = 0 → (∀ i k, D i k f x = 0) → g x = 0) : Integrable g :=
  c.integrable_of_hasCompactSupport (h.cs z)
def K (i : Fin n) (f : X n → ℝ) (x : X n) := ∑ k, D i k f x^2/2
lemma Te.iw {f w : X n → ℝ} (h : Te f) (c : Continuous w) : Integrable fun x => w x*f x^2 :=
  h.int (c.mul (h.s.continuous.pow 2)) (by simp +contextual)
lemma Te.i2 {f : X n → ℝ} (h : Te f) : Integrable fun x => f x^2 := by
  simpa using h.iw (continuous_const (y:=1))
lemma Te.iwK {f w : X n → ℝ} (h : Te f) (c : Continuous w) (i) : Integrable fun x => w x*K i f x :=
  h.int (by have := cD h.s; unfold K; fun_prop) (by simp +contextual [K])
lemma Te.iK {f : X n → ℝ} (h : Te f) (i) : Integrable fun x => K i f x := by
  simpa using h.iwK (continuous_const (y:=1)) i
abbrev J (i : Fin (n+1)) (y : Space) (z : X n) : X (n+1) := i.insertNth y z
lemma intJ (i : Fin (n+1)) (f : X (n+1) → ℝ) : Integrable (fun p : Space × X n => f (J i p.1 p.2)) (volume.prod volume) ↔ Integrable f :=
  (volume_preserving_piFinSuccAbove (fun _ => Space) i).symm.integrable_comp_emb (MeasurableEquiv.measurableEmbedding _)
lemma eqJ (i : Fin (n+1)) (f : X (n+1) → ℝ) : ∫ p : Space × X n, f (J i p.1 p.2) ∂(volume.prod volume) = ∫ x, f x :=
  (volume_preserving_piFinSuccAbove (fun _ => Space) i).symm.integral_comp' f
lemma ball_int (R : ℝ) : IntegrableOn (fun y : Space => ‖y‖⁻¹) (Metric.ball 0 R) := …  -- left out, as it's much like another proof
lemma sing (i : Fin (n+1)) {h : X (n+1) → ℝ} (hc : Continuous h) (hs : HasCompactSupport h)
    (c : X n → Space) (cc : Continuous c) : Integrable fun x => h x/‖x i-c (fun j => x (i.succAbove j))‖ := …  -- left out, as it's proved elsewhere
lemma sing1 (i : Fin (n+1)) {f w : X (n+1) → ℝ} (h : Te f) (hw : Continuous w) (c : Space) : Integrable fun x => w x*f x^2/‖x i-c‖ :=
  sing i (h:=fun x => w x*f x^2) (hw.mul (h.s.continuous.pow 2)) (h.cs (by simp +contextual)) (fun _ => c) continuous_const
lemma sing2 (i j : Fin (n+1)) {f w : X (n+1) → ℝ} (h : Te f) (hw : Continuous w) : Integrable fun x => w x*f x^2/‖x i-x j‖ := by
  by_cases e : j = i
  --> e : j = i
  · simp [e]
  --> e : ¬j = i
  obtain ⟨k,rfl⟩ := Fin.exists_succAbove_eq e
  --> k : Fin n;  e : ¬i.succAbove k = i
  --> ⊢ Integrable (fun x => w x * f x ^ 2 / ‖x i - x (i.succAbove k)‖) volume
  exact sing i (h:=fun x => w x*f x^2) (hw.mul (h.s.continuous.pow 2)) (h.cs (by simp +contextual)) (fun z => z k) (by fun_prop)

structure HI {α} [MeasureSpace α] (f : α → ℝ) (v : ℝ) : Prop where
  i : Integrable f
  e : ∫ x, f x = v
section
variable {α : Type} [MeasureSpace α] {f g : α → ℝ} {a b : ℝ}
lemma hi (h : Integrable f) : HI f (∫ x, f x) := ⟨h,rfl⟩
lemma HI.add (h : HI f a) (l : HI g b) : HI (fun x => f x+g x) (a+b) := ⟨h.i.add l.i, by rw [integral_add h.i l.i,h.e,l.e]⟩
lemma HI.sub (h : HI f a) (l : HI g b) : HI (fun x => f x-g x) (a-b) := ⟨h.i.sub l.i, by rw [integral_sub h.i l.i,h.e,l.e]⟩
lemma HI.mul (h : HI f a) (c : ℝ) : HI (fun x => c*f x) (c*a) := ⟨h.i.const_mul c, by rw [integral_const_mul,h.e]⟩
lemma HI.le (h : HI f a) (l : HI g b) (p : ∀ x, f x ≤ g x) : a ≤ b := h.e ▸ l.e ▸ integral_mono h.i l.i p
lemma HI.cg (h : HI f a) (p : ∀ x, f x = g x) : HI g a := funext p ▸ h
end
def S (i : Fin n) (c : Space) (a : ℝ) (x : X n) := √(‖x i-c‖^2+a^2)
lemma Sp (i : Fin n) (c) {a} (h : 0<a) (x) : 0<S i c a x := by unfold S; /-> ⊢ 0 < √(‖x i - c‖ ^ 2 + a ^ 2) -/ positivity
lemma S2 (i : Fin n) (c a x) : S i c a x^2 = ‖x i-c‖^2+a^2 := Real.sq_sqrt (by positivity)
lemma Sr (i : Fin n) (c a x) : ‖x i-c‖ ≤ S i c a x := Real.le_sqrt_of_sq_le (by nlinarith)
lemma Sa (i : Fin n) (c a x) : a ≤ S i c a x := Real.le_sqrt_of_sq_le (by nlinarith [sq_nonneg ‖x i-c‖])
lemma n2 (y c : Space) : ‖y-c‖^2 = ∑ k, (y k-c k)^2 := by simp [EuclideanSpace.norm_sq_eq]
structure Rad (i : Fin n) (c : Space) (A B : X n → ℝ) : Prop where
  s : ContDiff ℝ (⊤:ℕ∞) A
  d : ∀ k x, D i k A x = B x*(x i k-c k)
lemma radS (i : Fin n) (c) {a} (h : 0<a) : Rad i c (S i c a) (fun x => 1/S i c a x) := by
  have s : ContDiff ℝ (⊤:ℕ∞) (S i c a) :=
    ((ContDiff.norm_sq ℝ (by fun_prop)).add contDiff_const).sqrt (fun x => by positivity)
  refine ⟨s,fun k x => ?_⟩
  --> k : Fin 3;  x : X n  ⊢ D i k (S i c a) x = 1 / S i c a x * ((x i).ofLp k - c.ofLp k)
  have d := ((((((hasDerivAt_id (0:ℝ)).smul_const (ee k)).const_add (x i)).sub_const c).norm_sq).add_const (a^2)).sqrt (by positivity)
  --> d : HasDerivAt (fun y => √(‖x i + id y • ee k - c‖ ^ 2 + a ^ 2)) (2 * inner ℝ (x i + id 0 • ee k - c) (1 • ee k) / (2 * √(‖x i + id 0 • ee k - c‖ ^ 2 + a ^ 2))) 0
  have e := hD s i k x
  --> e : HasDerivAt (fun t => S i c a (ln i k x t)) (D i k (S i c a) x) 0
  simp only [S,ln,update_self] at e
  --> e : HasDerivAt (fun t => √(‖x i + t • ee k - c‖ ^ 2 + a ^ 2)) (D i k (S i c a) x) 0
  rw [e.unique d]
  --> ⊢ 2 * inner ℝ (x i + id 0 • ee k - c) (1 • ee k) / (2 * √(‖x i + id 0 • ee k - c‖ ^ 2 + a ^ 2)) = …
  simp [S,ee,EuclideanSpace.inner_single_right]
  --> ⊢ 2 * ((x i).ofLp k - c.ofLp k) / (2 * √(‖x i - c‖ ^ 2 + a ^ 2)) = (√(‖x i - c‖ ^ 2 + a ^ 2))⁻¹ * ((x i).ofLp k - c.ofLp k)
  ring
structure Pro (w v : ℝ → ℝ) : Prop where
  s : ∀ s, 0<s → ContDiffAt ℝ (⊤:ℕ∞) w s
  d : ∀ s, 0<s → HasDerivAt w (v s) s
lemma Pro.rad {w v} (p : Pro w v) (i : Fin n) (c) {a} (h : 0<a) : Rad i c (fun x => w (S i c a x)) (fun x => v (S i c a x)/S i c a x) := by
  have r := radS i c h
  --> r : Rad i c (S i c a) fun x => 1 / S i c a x
  have s : ContDiff ℝ (⊤:ℕ∞) (fun x => w (S i c a x)) := contDiff_iff_contDiffAt.2 fun x => (p.s _ (Sp i c h x)).comp x r.s.contDiffAt
  refine ⟨s,fun k x => ?_⟩
  --> k : Fin 3;  x : X n
  --> ⊢ D i k (fun x => w (S i c a x)) x = v (S i c a x) / S i c a x * ((x i).ofLp k - c.ofLp k)
  have d := (p.d _ (Sp i c h (ln i k x 0))).comp (0:ℝ) (hD r.s i k x)
  --> d : HasDerivAt (w ∘ fun t => S i c a (ln i k x t)) (v (S i c a (ln i k x 0)) * D i k (S i c a) x) 0
  rw [(hD s i k x).unique d,r.d,ln0]; /-> ⊢ v (S i c a x) * (1 / S i c a x * ((x i).ofLp k - c.ofLp k)) = … -/ ring
lemma pinv : Pro (fun s => s⁻¹) (fun s => -(s^2)⁻¹) := ⟨fun _ h => contDiffAt_inv ℝ h.ne',fun _ h => hasDerivAt_inv h.ne'⟩
lemma Rad.mul {i : Fin n} {c A B U V} (h : Rad i c A B) (l : Rad i c U V) : Rad i c (fun x => A x*U x) (fun x => B x*U x+A x*V x) :=
  ⟨h.s.mul l.s,fun k x => by rw [Dmul h.s l.s,h.d,l.d]; /-> ⊢ B x * ((x i).ofLp k - c.ofLp k) * U x + A x * (V x * ((x i).ofLp k - c.ofLp k)) = (B x * U x + A x * V x) * ((x i).ofLp k - c.ofLp k) -/ ring⟩
def Y (i : Fin n) (c : Space) (f : X n → ℝ) (x : X n) := ∑ k, (x i k-c k)*D i k f x
lemma Te.ibp {f : X n → ℝ} (h : Te f) (i k) : HI (D i k f) 0 := by
  have a := h.int (cD h.s i k) (by simp +contextual)
  --> a : Integrable (D i k f) volume
  refine ⟨a,?_⟩
  --> ⊢ ∫ (x : X n), D i k f x = 0
  have := integral_mul_fderiv_eq_neg_fderiv_mul_of_integrable (μ:=volume) (f:=fun _ : X n => (1:ℝ)) (g:=f) (v:=Pi.single i (ee k)) (by simp) (by simp only [one_mul]; exact a) (by simpa using h.int h.s.continuous (by simp +contextual)) (by intros; fun_prop) (by intros; /-> x✝ : X n;  a✝ : x✝ ∈ tsupport fun x => 1  ⊢ DifferentiableAt ℝ f x✝ -/ exact h.s.differentiable (by simp) _)
  --> this : ∫ (x : X n), 1 * (fderiv ℝ f x) (Pi.single i (ee k)) = -∫ (x : X n), (fderiv ℝ (fun x => 1) x) (Pi.single i (ee k)) * f x
  simpa [D] using this
lemma Rad.ibp {i : Fin n} {c A B f} (r : Rad i c A B) (h : Te f) :
    HI (fun x => (3*A x+B x*‖x i-c‖^2)*f x^2+2*A x*f x*Y i c f x) 0 := by
  have a (k) : HI (fun x => (A x+B x*(x i k-c k)^2)*f x^2+2*A x*f x*((x i k-c k)*D i k f x)) 0 := by
    have s : ContDiff ℝ (⊤:ℕ∞) (fun x : X n => x i k-c k) := by fun_prop
    refine (Te.ibp ⟨(r.s.mul s).mul (h.s.mul h.s),h.cs (by simp +contextual)⟩ i k).cg fun x => ?_
    --> x : X n  ⊢ D i k (fun x => A x * ((x i).ofLp k - c.ofLp k) * (f x * f x)) x = …
    rw [Dmul (r.s.mul s) (h.s.mul h.s),Dmul r.s s,Dmul h.s h.s,r.d,← (hD s i k x).deriv]
    --> ⊢ (B x * ((x i).ofLp k - c.ofLp k) * ((x i).ofLp k - c.ofLp k) + A x * deriv (fun t => (ln i k x t i).ofLp k - c.ofLp k) 0) * (f x * f x) + A x * ((x i).ofLp k - c.ofLp k) * (D i k f x * f x + f x * D i k f x) = …
    simp [ln,ee]; /-> ⊢ (… + A x) * (f x * f x) + … = … -/ ring
  have := ((a 0).add (a 1)).add (a 2)
  --> this : HI (fun x => (A x + B x * ((x i).ofLp 0 - c.ofLp 0) ^ 2) * f x ^ 2 + 2 * A x * f x * (((x i).ofLp 0 - c.ofLp 0) * D i 0 f x) + ((A x + B x * ((x i).ofLp 1 - c.ofLp 1) ^ 2) * f x ^ 2 + 2 * A x * f x * (((x i).ofLp 1 - c.ofLp 1) * D i 1 f x)) + ((A x + B x * ((x i).ofLp 2 - c.ofLp 2) ^ 2) * f x ^ 2 + 2 * A x * f x * (((x i).ofLp 2 - c.ofLp 2) * D i 2 f x))) (0 + 0 + 0)
  simp only [add_zero] at this
  --> this : HI (fun x => (A x + B x * ((x i).ofLp 0 - c.ofLp 0) ^ 2) * f x ^ 2 + 2 * A x * f x * (((x i).ofLp 0 - c.ofLp 0) * D i 0 f x) + ((A x + B x * ((x i).ofLp 1 - c.ofLp 1) ^ 2) * f x ^ 2 + 2 * A x * f x * (((x i).ofLp 1 - c.ofLp 1) * D i 1 f x)) + ((A x + B x * ((x i).ofLp 2 - c.ofLp 2) ^ 2) * f x ^ 2 + 2 * A x * f x * (((x i).ofLp 2 - c.ofLp 2) * D i 2 f x))) 0
  exact this.cg fun x => by simp only [n2,Y,Fin.sum_univ_three]; /-> x : X n  ⊢ (long) -/ ring
lemma sqK (i : Fin n) (c f x) (q : ℝ) : 0 ≤ K i f x+q*f x*Y i c f x+q^2*‖x i-c‖^2*f x^2/2 := by
  have : 0 ≤ ∑ k, (D i k f x+q*f x*(x i k-c k))^2 := by positivity
  simp only [K,Y,n2,Fin.sum_univ_three] at *; linarith
lemma limS (i : Fin (n+1)) (c) {f w : X (n+1) → ℝ} (h : Te f) (hw : Continuous w) (p : ∀ x, 0≤w x) {a M : ℝ} (ha : 0<a)
    (H : ∀ b, 0<b → b<a → ∀ v, HI (fun x => w x/S i c b x*f x^2) v → v ≤ M) : ∫ x, w x*f x^2/‖x i-c‖ ≤ M := by
  have I := sing1 i h hw c
  --> I : Integrable (fun x => w x * f x ^ 2 / ‖x i - c‖) volume
  have T : Tendsto (fun b => ∫ x, w x*f x^2/‖x i-c‖*(‖x i-c‖/S i c b x)) (𝓝 0) (𝓝 (∫ x, w x*f x^2/‖x i-c‖)) := by
    refine tendsto_integral_filter_of_dominated_convergence _ (.of_forall fun b => I.1.mul (Measurable.aestronglyMeasurable (by unfold S; fun_prop))) (.of_forall fun b => ae_of_all _ fun x => ?_) I.norm (ae_of_all _ fun x => ?_)
    --> b : ℝ;  x : X (n + 1)
    --> ⊢ ‖w x * f x ^ 2 / ‖x i - c‖ * (‖x i - c‖ / S i c b x)‖ ≤ ‖w x * f x ^ 2 / ‖x i - c‖‖
    · rw [norm_mul]; apply mul_le_of_le_one_right (norm_nonneg _)
      --> ⊢ ‖‖x i - c‖ / S i c b x‖ ≤ 1
      rw [Real.norm_of_nonneg (by unfold S; /-> ⊢ 0 ≤ ‖x i - c‖ / √(‖x i - c‖ ^ 2 + b ^ 2) -/ positivity)]
      --> ⊢ ‖x i - c‖ / S i c b x ≤ 1
      exact div_le_one_of_le₀ (Sr ..) (Real.sqrt_nonneg _)
    --> x : X (n + 1)
    --> ⊢ Tendsto (fun n_1 => w x * f x ^ 2 / ‖x i - c‖ * (‖x i - c‖ / S i c n_1 x)) (𝓝 0) (𝓝 (w x * f x ^ 2 / ‖x i - c‖))
    · by_cases z : ‖x i-c‖=0
      --> z : ‖x i - c‖ = 0
      · simp [z]
      --> z : ¬‖x i - c‖ = 0
      have : Tendsto (fun b => S i c b x) (𝓝 0) (𝓝 ‖x i-c‖) := Continuous.tendsto' (by unfold S; fun_prop) _ _ (by simp [S])
      simpa [div_self z] using ((tendsto_const_nhds (x:=‖x i-c‖)).div this z).const_mul (w x*f x^2/‖x i-c‖)
  apply le_of_tendsto (T.mono_left (nhdsWithin_le_nhds (s:=Set.Ioi 0)))
  --> ⊢ ∀ᶠ (c_1 : ℝ) in 𝓝[>] 0, ∫ (x : X (n + 1)), w x * f x ^ 2 / ‖x i - c‖ * (‖x i - c‖ / S i c c_1 x) ≤ M
  filter_upwards [Ioo_mem_nhdsGT ha] with b hb
  --> b : ℝ;  hb : b ∈ Set.Ioo 0 a
  --> ⊢ ∫ (x : X (n + 1)), w x * f x ^ 2 / ‖x i - c‖ * (‖x i - c‖ / S i c b x) ≤ M
  have j := h.iw (w:=fun x => w x/S i c b x) (hw.div (radS i c hb.1).s.continuous fun x => (Sp i c hb.1 x).ne')
  --> j : Integrable (fun x => w x / S i c b x * f x ^ 2) volume
  refine (integral_mono_of_nonneg (ae_of_all _ fun x => ?_) j (ae_of_all _ fun x => ?_)).trans (H b hb.1 hb.2 _ (hi j))
  --> x : X (n + 1)  ⊢ 0 x ≤ w x * f x ^ 2 / ‖x i - c‖ * (‖x i - c‖ / S i c b x)
  all_goals have := p x; have := Sp i c hb.1 x; dsimp
  --> this✝ : 0 ≤ w x;  this : 0 < S i c b x  ⊢ 0 ≤ w x * f x ^ 2 / ‖x i - c‖ * (‖x i - c‖ / S i c b x)
  · positivity
  --> this✝ : 0 ≤ w x;  this : 0 < S i c b x
  --> ⊢ w x * f x ^ 2 / ‖x i - c‖ * (‖x i - c‖ / S i c b x) ≤ w x / S i c b x * f x ^ 2
  by_cases z : ‖x i-c‖=0
  --> z : ‖x i - c‖ = 0
  · simp only [z,div_zero,zero_mul]; /-> ⊢ 0 ≤ w x / S i c b x * f x ^ 2 -/ positivity
  --> z : ¬‖x i - c‖ = 0
  apply le_of_eq; /-> ⊢ w x * f x ^ 2 / ‖x i - c‖ * (‖x i - c‖ / S i c b x) = w x / S i c b x * f x ^ 2 -/ field_simp
lemma coul (i : Fin (n+1)) (c) {f} (h : Te f) {z : ℝ} (hz : 0<z) : ∫ x, 1*f x^2/‖x i-c‖ ≤ ((∫ x, K i f x)+z^2/2*∫ x, f x^2)/z := by
  refine limS i c h continuous_const (fun _ => zero_le_one) one_pos fun b hb _ v hv => ?_
  --> b : ℝ;  hb : 0 < b;  x✝ : b < 1;  v : ℝ;  hv : HI (fun x => 1 / S i c b x * f x ^ 2) v
  --> ⊢ v ≤ ((∫ (x : X (n + 1)), K i f x) + z ^ 2 / 2 * ∫ (x : X (n + 1)), f x ^ 2) / z
  have := (hv.mul z).le (((hi (h.iK i)).add ((hi h.i2).mul (z^2/2))).add (((pinv.rad i c hb).ibp h).mul (z/2))) fun x => by
    --> x : X (n + 1)
    --> ⊢ z * (1 / S i c b x * f x ^ 2) ≤ K i f x + z ^ 2 / 2 * f x ^ 2 + z / 2 * ((3 * (S i c b x)⁻¹ + -(S i c b x ^ 2)⁻¹ / S i c b x * ‖x i - c‖ ^ 2) * f x ^ 2 + 2 * (S i c b x)⁻¹ * f x * Y i c f x)
    have p := Sp i c hb x
    --> p : 0 < S i c b x
    have l : 0 ≤ 1-(‖x i-c‖/S i c b x)^2 := sub_nonneg.2 (pow_le_one₀ (by positivity) (div_le_one_of_le₀ (Sr ..) p.le))
    have := mul_nonneg l (show 0≤(z/S i c b x+z^2)*f x^2/2 by positivity)
    --> this : 0 ≤ (1 - (‖x i - c‖ / S i c b x) ^ 2) * ((z / S i c b x + z ^ 2) * f x ^ 2 / 2)
    linear_combination this+sqK i c f x (z/S i c b x)
  --> this : z * v ≤ ((∫ (x : X (n + 1)), K i f x) + z ^ 2 / 2 * ∫ (x : X (n + 1)), f x ^ 2) + z / 2 * 0
  rw [le_div_iff₀ hz]; /-> ⊢ v * z ≤ (∫ (x : X (n + 1)), K i f x) + z ^ 2 / 2 * ∫ (x : X (n + 1)), f x ^ 2 -/ linarith
def cA : Space := !₂[0,0,-0.087]
def cB : Space := !₂[0,0,0.613]
abbrev Mo := molecule 3 2 nuclei
def vv (y : Space) := 14/‖y-cA‖+2/‖y-cB‖
def E0 := nuclearRepulsion nuclei-Mo.groundEnergy
def V (x : X n) := ∑ i, ((∑ j ∈ Finset.Iio i, 1/‖x i-x j‖)-vv (x i))+E0
def en (f : X n → ℝ) (x : X n) := ∑ i, K i f x+V x*f x^2
lemma Te.iv {f w : X (n+1) → ℝ} (h : Te f) (c : Continuous w) (i) : Integrable fun x => w x*f x^2*vv (x i) :=
  ((((hi (sing1 i h c cA)).mul 14).add ((hi (sing1 i h c cB)).mul 2)).cg fun x => by unfold vv; ring).i
lemma V3 (x : X 3) : V x = 1/‖x 1-x 0‖+1/‖x 2-x 0‖+1/‖x 2-x 1‖-vv (x 0)-vv (x 1)-vv (x 2)+E0 := by
  simp [V,Fin.sum_univ_three,show Finset.Iio (0:Fin 3)=∅ by decide,show Finset.Iio (1:Fin 3)={0} by decide,show Finset.Iio (2:Fin 3)={0,1} by decide]; /-> ⊢ ‖x 1 - x 0‖⁻¹ + (‖x 2 - x 0‖⁻¹ + ‖x 2 - x 1‖⁻¹) - (vv (x 0) + vv (x 1) + vv (x 2)) = ‖x 1 - x 0‖⁻¹ + ‖x 2 - x 0‖⁻¹ + ‖x 2 - x 1‖⁻¹ - vv (x 0) - vv (x 1) - vv (x 2) -/ ring
lemma V2 (x : X 2) : V x = 1/‖x 1-x 0‖-vv (x 0)-vv (x 1)+E0 := by
  simp [V,show Finset.Iio (0:Fin 2)=∅ by decide,show Finset.Iio (1:Fin 2)={0} by decide]; /-> ⊢ ‖x 1 - x 0‖⁻¹ - (vv (x 0) + vv (x 1)) = ‖x 1 - x 0‖⁻¹ - vv (x 0) - vv (x 1) -/ ring
lemma Te.iwe {f w : X (n+1) → ℝ} (h : Te f) (c : Continuous w) : Integrable fun x => w x*en f x := by
  have a := hi (integrable_finset_sum Finset.univ fun i _ => h.iwK c i)
  --> a : HI (fun a => ∑ i, w a * K i f a) (∫ (x : X (n + 1)), ∑ i, w x * K i f x)
  have b := hi (integrable_finset_sum Finset.univ fun i _ => ((hi (integrable_finset_sum (Finset.Iio i) fun j _ => sing2 i j h c)).sub (hi (h.iv c i))).i)
  --> b : HI (fun a => ∑ i, (∑ i_1 < i, w a * f a ^ 2 / ‖a i - a i_1‖ - w a * f a ^ 2 * vv (a i))) (∫ (x : X (n + 1)), ∑ i, (∑ i_1 < i, w x * f x ^ 2 / ‖x i - x i_1‖ - w x * f x ^ 2 * vv (x i)))
  refine (((a.add b).add ((hi (h.iw c)).mul E0)).cg fun x => ?_).i
  --> x : X (n + 1)
  --> ⊢ ∑ i, w x * K i f x + ∑ i, (∑ i_1 < i, w x * f x ^ 2 / ‖x i - x i_1‖ - w x * f x ^ 2 * vv (x i)) + E0 * (w x * f x ^ 2) = w x * en f x
  simp only [en,V,div_eq_mul_inv,one_mul,← Finset.mul_sum,← mul_sub]; /-> ⊢ w x * ∑ i, K i f x + w x * f x ^ 2 * ∑ i, (∑ i_1 < i, ‖x i - x i_1‖⁻¹ - vv (x i)) + E0 * (w x * f x ^ 2) = w x * (∑ i, K i f x + (∑ x_1, (∑ x_2 < x_1, ‖x x_1 - x x_2‖⁻¹ - vv (x x_1)) + E0) * f x ^ 2) -/ ring
lemma Te.ie {f : X (n+1) → ℝ} (h : Te f) : Integrable fun x => en f x := by
  simpa using h.iwe (continuous_const (y:=1))
lemma ener {f : X 3 → ℝ} (h : Mo.IsState f) : HI (en f) (Mo.energy f-Mo.groundEnergy) := by
  have t : Te f := ⟨h.1,h.2.1⟩
  have : Mo.energy f = _ := (((hi t.ie).add ((HI.mk t.i2 h.2.2.2).mul Mo.groundEnergy)).cg fun x => by
    --> x : X (2 + 1)  ⊢ en f x + Mo.groundEnergy * f x ^ 2 = kinetic Mo.mass f x + Mo.potential x * f x ^ 2
    have a : Mo.potential x = V x+Mo.groundEnergy := by
      have : V x = coulomb nuclei x+E0 := by simp [V,coulomb,nuclei,vv,cA,cB]
      rw [this,E0]; change coulomb nuclei x+nuclearRepulsion nuclei = _; /-> ⊢ coulomb nuclei x + nuclearRepulsion nuclei = coulomb nuclei x + (nuclearRepulsion nuclei - Mo.groundEnergy) + Mo.groundEnergy -/ ring
    have b : kinetic Mo.mass f x = ∑ i, K i f x := by simp [kinetic,molecule,K,D]
    rw [a,b,en]; ring).e
  --> this : Mo.energy f = (∫ (x : X (2 + 1)), en f x) + Mo.groundEnergy * 1
  exact ⟨t.ie,by linarith⟩
lemma bdd : BddBelow (Mo.energy '' {f | Mo.IsState f}) := …  -- left out, as it's proved elsewhere
lemma normz {f : X 3 → ℝ} (h : Te f) (p : Pauli 2 f) {x} (z : f x ≠ 0) : ∃ c : ℝ, 0<c ∧ Mo.IsState fun x => c*f x := by
  have a : 0<∫ x, f x^2 := integral_pos_of_integrable_nonneg_nonzero (x:=x) (h.s.continuous.pow 2) h.i2 (fun x => sq_nonneg _) (by simpa)
  refine ⟨(√(∫ x, f x^2))⁻¹,by positivity,contDiff_const.mul h.s,h.cs (by simp +contextual),fun i j a b x => by simp [p i j a b x],?_⟩
  --> ⊢ ∫ (x : Fin 3 → Space), (fun x => (√(∫ (x : X 3), f x ^ 2))⁻¹ * f x) x ^ 2 = 1
  simp only [mul_pow,integral_const_mul,inv_pow,Real.sq_sqrt a.le,inv_mul_cancel₀ a.ne']
lemma pos3 {f : X 3 → ℝ} (h : Te f) (p : Pauli 2 f) : 0≤∫ x, en f x := by
  by_cases z : f = fun _ => 0
  --> z : f = fun x => 0
  · simp [z,en,K,D]
  --> z : ¬f = fun x => 0
  obtain ⟨x,hx⟩ := Function.ne_iff.1 z
  --> x : X 3;  hx : f x ≠ 0
  obtain ⟨c,hc,s⟩ := normz h p hx
  --> c : ℝ;  hc : 0 < c;  s : Mo.IsState fun x => c * f x
  have a : Mo.groundEnergy ≤ _ := csInf_le bdd ⟨_,s,rfl⟩
  --> a : Mo.groundEnergy ≤ Mo.energy fun x => c * f x
  have := (ener s).le ((hi h.ie).mul (c^2)) fun x => by
    --> hx : f x✝ ≠ 0  ⊢ en (fun x => c * f x) x ≤ c ^ 2 * en f x
    have e (i k) : D i k (fun _ => c) x = 0 := by simp [D]
    --> e : ∀ (i k : Fin 3), D i k (fun x => c) x = 0
    simp only [en,K,Dmul contDiff_const h.s,e,Fin.sum_univ_succ,Fin.sum_univ_zero]; linarith
  --> this : (Mo.energy fun x => c * f x) - Mo.groundEnergy ≤ c ^ 2 * ∫ (x : X (2 + 1)), en f x
  exact nonneg_of_mul_nonneg_right ((sub_nonneg.2 a).trans this) (by positivity)
def sw (x : X 3) : X 3 := fun j => x (Equiv.swap 0 1 j)
@[simp] lemma sw0 (x) : sw x 0 = x 1 := rfl
@[simp] lemma sw1 (x) : sw x 1 = x 0 := rfl
@[simp] lemma sw2 (x) : sw x 2 = x 2 := rfl
@[simp] lemma swsw (x) : sw (sw x) = x := by funext j; simp [sw]
lemma sws : ContDiff ℝ (⊤:ℕ∞) sw := by unfold sw; fun_prop
def swh : X 3 ≃ₜ X 3 := ⟨⟨sw,sw,swsw,swsw⟩,sws.continuous,sws.continuous⟩
lemma pau {f : X 3 → ℝ} (h : ∀ x, f (sw x) = -f x) : Pauli 2 f := by
  intro i j a b x
  --> i j : Fin 3;  a : i ≠ j;  b : ↑i < 2 ↔ ↑j < 2;  x : Fin 3 → Space  ⊢ f (x ∘ ⇑(Equiv.swap i j)) = -f x
  have : Equiv.swap i j = Equiv.swap 0 1 := by revert i j; /-> ⊢ ∀ (i j : Fin 3), i ≠ j → (↑i < 2 ↔ ↑j < 2) → Equiv.swap i j = Equiv.swap 0 1 -/ decide
  rw [this]; /-> ⊢ f (x ∘ ⇑(Equiv.swap 0 1)) = -f x -/ exact h x
lemma Te.swp {f} (h : Te f) : Te fun x => f (sw x) := ⟨h.s.comp sws,h.c.comp_homeomorph swh⟩
lemma Te.anti {f} (h : Te f) : Te fun x => f x-f (sw x) := ⟨h.s.sub h.swp.s,h.c.sub h.swp.c⟩
lemma exS : ∃ f, Mo.IsState f := by
  let x : X 3 := ![ee 0,0,0]
  let b : ContDiffBump x := ⟨1/2,1,by norm_num,by norm_num⟩
  have t : Te b := ⟨b.contDiff,b.hasCompactSupport⟩
  have u : b x = 1 := b.one_of_mem_closedBall (by simp [b])
  have v : b (sw x) = 0 := b.zero_of_le_dist (le_trans (by simp [b,x]) (dist_le_pi_dist _ _ 0))
  obtain ⟨c,_,h⟩ := normz t.anti (pau (by simp)) (x:=x) (by simp [u,v])
  exact ⟨_,h⟩
lemma Dsw {f} (h : Te f) (i k x) : D i k (fun x => f (sw x)) x = D (Equiv.swap 0 1 i) k f (sw x) := by
  rw [← (hD h.swp.s i k x).deriv,← (hD h.s _ k _).deriv]
  --> ⊢ deriv (fun t => f (sw (ln i k x t))) 0 = deriv (fun t => f (ln ((Equiv.swap 0 1) i) k (sw x) t)) 0
  congr 1; funext t; congr 1; funext j
  --> t : ℝ;  j : Fin 3  ⊢ sw (ln i k x t) j = ln ((Equiv.swap 0 1) i) k (sw x) t j
  simp [sw,ln,update_apply,Equiv.swap_apply_eq_iff]
lemma ensw {f} (h : Te f) (x) : en (fun x => f (sw x)) x = en f (sw x) := by
  have a (i) : K i (fun x => f (sw x)) x = K (Equiv.swap 0 1 i) f (sw x) := by simp only [K,Dsw h]
  simp only [en,a,Equiv.sum_comp (Equiv.swap 0 1) (fun i => K i f (sw x)),V3,sw0,sw1,sw2,norm_sub_rev (x 0)]; /-> ⊢ ∑ i, K i f (sw x) + (1 / ‖x 1 - x 0‖ + 1 / ‖x 2 - x 0‖ + 1 / ‖x 2 - x 1‖ - vv (x 0) - vv (x 1) - vv (x 2) + E0) * f (sw x) ^ 2 = ∑ i, K i f (sw x) + (1 / ‖x 1 - x 0‖ + 1 / ‖x 2 - x 1‖ + 1 / ‖x 2 - x 0‖ - vv (x 1) - vv (x 0) - vv (x 2) + E0) * f (sw x) ^ 2 -/ ring
lemma isw (f : X 3 → ℝ) : ∫ x, f (sw x) = ∫ x, f x :=
  (volume_measurePreserving_piCongrLeft (fun _ : Fin 3 => Space) (Equiv.swap 0 1)).symm.integral_comp' f
lemma posD {f : X 3 → ℝ} (h : Te f) (d : ∀ x, x ∉ tsupport f ∨ sw x ∉ tsupport f) : 0≤∫ x, en f x := by
  have a := pos3 h.anti (pau (by simp))
  --> a : 0 ≤ ∫ (x : X 3), en (fun x => f x - f (sw x)) x
  have := (hi h.anti.ie).le ((hi h.ie).add (hi h.swp.ie)) fun x => by
    --> x : X (2 + 1)  ⊢ en (fun x => f x - f (sw x)) x ≤ en f x + en (fun x => f (sw x)) x
    have e (i k) := (hD h.anti.s i k x).unique ((hD h.s i k x).sub (hD h.swp.s i k x))
    --> e : ∀ (i k : Fin 3), D i k (fun x => f x - f (sw x)) x = D i k f x - D i k (fun x => f (sw x)) x
    rcases d x with z|z <;> simp [en,K,e,Dsw h,(zz z).1,(zz z).2]
  --> this : ∫ (x : X (2 + 1)), en (fun x => f x - f (sw x)) x ≤ (∫ (x : X (2 + 1)), en f x) + ∫ (x : X (2 + 1)), en (fun x => f (sw x)) x
  simp only [ensw h,isw (en f)] at this; /-> this : ∫ (x : X (2 + 1)), en (fun x => f x - f (sw x)) x ≤ (∫ (x : X (2 + 1)), en f x) + ∫ (x : X 3), en f x -/ linarith
end
end
noncomputable section
open Filter Topology Function
lemma Vsplit (i : Fin 3) (x : X 3) : V x = V (fun j => x (i.succAbove j))-vv (x i)+1/‖x i-x (i.succAbove 0)‖+1/‖x i-x (i.succAbove 1)‖ := by
  rw [V3,V2]
  --> ⊢ 1 / ‖x 1 - x 0‖ + 1 / ‖x 2 - x 0‖ + 1 / ‖x 2 - x 1‖ - vv (x 0) - vv (x 1) - vv (x 2) + E0 = 1 / ‖x (i.succAbove 1) - x (i.succAbove 0)‖ - vv (x (i.succAbove 0)) - vv (x (i.succAbove 1)) + E0 - vv (x i) + 1 / ‖x i - x (i.succAbove 0)‖ + 1 / ‖x i - x (i.succAbove 1)‖
  fin_cases i <;> simp [Fin.succAbove,norm_sub_rev (x 0),norm_sub_rev (x 1) (x 2)] <;> ring
lemma Te.fib {f : X 3 → ℝ} (h : Te f) (i y) : Te fun z => f (J i y z) := by
  constructor
  --> ⊢ ContDiff ℝ ↑⊤ fun z => f (J i y z)
  · refine h.s.comp (contDiff_pi.2 ?_)
    --> ⊢ ∀ (i_1 : Fin (2 + 1)), ContDiff ℝ ↑⊤ fun x => J i y x i_1
    rw [Fin.forall_iff_succAbove i]; simp only [J,Fin.insertNth_apply_same,Fin.insertNth_apply_succAbove]
    --> ⊢ (ContDiff ℝ ↑⊤ fun x => y) ∧ ∀ (i : Fin 2), ContDiff ℝ ↑⊤ fun x => x i
    exact ⟨by fun_prop,fun _ => by fun_prop⟩
  --> ⊢ HasCompactSupport fun z => f (J i y z)
  · refine HasCompactSupport.intro (IsCompact.image h.c (f:=fun x j => x (i.succAbove j)) (by fun_prop)) fun z hz => ?_
    --> z : X 2;  hz : z ∉ (fun x j => x (i.succAbove j)) '' tsupport f  ⊢ f (J i y z) = 0
    by_contra c
    --> c : ¬f (J i y z) = 0  ⊢ False
    exact hz ⟨_,subset_tsupport f c,by simp [J]⟩
lemma enJ {f : X 3 → ℝ} (h : Te f) (i y z) : en f (J i y z) = en (fun z => f (J i y z)) z+K i f (J i y z)+(1/‖y-z 0‖+1/‖y-z 1‖-vv y)*f (J i y z)^2 := by
  have a (j k) : D (i.succAbove j) k f (J i y z) = D j k (fun z => f (J i y z)) z := by
    rw [← (hD h.s _ _ _).deriv,← (hD (h.fib i y).s _ _ _).deriv]
    --> ⊢ deriv (fun t => f (ln (i.succAbove j) k (J i y z) t)) 0 = deriv (fun t => f (J i y (ln j k z t))) 0
    simp [ln,J]
  unfold en
  --> ⊢ ∑ i_1, K i_1 f (J i y z) + V (J i y z) * f (J i y z) ^ 2 = ∑ i_1, K i_1 (fun z => f (J i y z)) z + V z * (fun z => f (J i y z)) z ^ 2 + K i f (J i y z) + …
  rw [Fin.sum_univ_succAbove _ i,Vsplit i]
  --> ⊢ K i f (J i y z) + ∑ i_1, K (i.succAbove i_1) f (J i y z) + ((V fun j => J i y z (i.succAbove j)) - vv (J i y z i) + 1 / ‖J i y z i - J i y z (i.succAbove 0)‖ + 1 / ‖J i y z i - J i y z (i.succAbove 1)‖) * f (J i y z) ^ 2 = …
  simp only [K,a]; simp only [J,Fin.insertNth_apply_same,Fin.insertNth_apply_succAbove]; /-> ⊢ ∑ x, D i x f (i.insertNth y z) ^ 2 / 2 + ∑ x, ∑ x_1, D x x_1 (fun z => f (i.insertNth y z)) z ^ 2 / 2 + ((V fun j => z j) - vv y + 1 / ‖y - z 0‖ + 1 / ‖y - z 1‖) * f (i.insertNth y z) ^ 2 = ∑ x, ∑ x_1, D x x_1 (fun z => f (i.insertNth y z)) z ^ 2 / 2 + V z * f (i.insertNth y z) ^ 2 + ∑ x, D i x f (i.insertNth y z) ^ 2 / 2 + … * f (i.insertNth y z) ^ 2 -/ ring
def K1 (g : Space → ℝ) (y : Space) := ∑ k, fderiv ℝ g y (ee k)^2/2
lemma far (R : ℝ) {e : ℝ} (he : 0<e) : ∃ g : Space → ℝ, ContDiff ℝ (⊤:ℕ∞) g ∧ HasCompactSupport g ∧ (∀ y, g y ≠ 0 → R≤‖y‖) ∧ ∃ N T, HI (fun y => g y^2) N ∧ HI (K1 g) T ∧ 0<N ∧ T≤e*N := by
  let c : Space := (2:ℝ) • ee 0
  let b : ContDiffBump c := ⟨1/2,1,by norm_num,by norm_num⟩
  have s : ContDiff ℝ (⊤:ℕ∞) b := b.contDiff
  have i1 : Integrable fun y => b y^2 := (s.continuous.pow 2).integrable_of_hasCompactSupport (HasCompactSupport.intro b.hasCompactSupport fun x h => by simp [image_eq_zero_of_notMem_tsupport h])
  have i2 : Integrable (K1 b) := Continuous.integrable_of_hasCompactSupport (by have := s.continuous_fderiv (by simp); unfold K1; fun_prop) (HasCompactSupport.intro b.hasCompactSupport fun x h => by simp [K1,fderiv_of_notMem_tsupport ℝ h])
  have u : b c = 1 := b.one_of_mem_closedBall (by simp [b])
  have p : 0<∫ y, b y^2 := integral_pos_of_integrable_nonneg_nonzero (x:=c) (s.continuous.pow 2) i1 (fun x => sq_nonneg _) (by simp [u])
  have e1 : ∀ᶠ d : ℝ in 𝓝 0, d*R<1 := ContinuousAt.eventually_lt (by fun_prop) (by fun_prop) (by simp)
  have e2 : ∀ᶠ d : ℝ in 𝓝 0, d^2*(∫ y, K1 b y)<e*∫ y, b y^2 := ContinuousAt.eventually_lt (by fun_prop) (by fun_prop) (by simpa using mul_pos he p)
  obtain ⟨d,hd,d1,d2⟩ := (e1.and e2).exists_gt
  --> d : ℝ;  hd : 0 < d;  d1 : d * R < 1
  --> d2 : d ^ 2 * ∫ (y : Space), K1 (↑b) y < e * ∫ (y : Space), ↑b y ^ 2
  have sc {f : Space → ℝ} (h : Integrable f) : HI (fun y => f (d • y)) ((d^3)⁻¹*∫ y, f y) :=
    ⟨h.comp_smul hd.ne',by rw [Measure.integral_comp_smul_of_nonneg volume f d (hR:=hd.le)]; /-> f : Space → ℝ;  h : Integrable f volume  ⊢ (d ^ Module.finrank ℝ Space)⁻¹ • ∫ (x : Space), f x = (d ^ 3)⁻¹ * ∫ (y : Space), f y -/ simp⟩
  refine ⟨fun y => b (d • y),s.comp (by fun_prop),b.hasCompactSupport.comp_smul hd.ne',fun y hy => ?_,_,_,sc i1,((sc i2).mul (d^2)).cg fun y => ?_,by positivity,?_⟩
  --> y : Space;  hy : (fun y => ↑b (d • y)) y ≠ 0  ⊢ R ≤ ‖y‖
  · by_contra l
    --> l : ¬R ≤ ‖y‖  ⊢ False
    apply hy (b.zero_of_le_dist _)
    --> ⊢ b.rOut ≤ dist (d • y) c
    have := norm_sub_norm_le c (d • y)
    --> this : ‖c‖ - ‖d • y‖ ≤ ‖c - d • y‖
    have n : ‖c‖=2 := by simp [c,norm_smul]
    rw [n,norm_smul,Real.norm_of_nonneg hd.le] at this
    --> this : 2 - d * ‖y‖ ≤ ‖c - d • y‖
    rw [dist_comm,dist_eq_norm]; change 1≤_; /-> ⊢ 1 ≤ ‖c - d • y‖ -/ nlinarith
  --> y : Space  ⊢ d ^ 2 * K1 (↑b) (d • y) = K1 (fun y => ↑b (d • y)) y
  · simp [K1,fderiv_comp_smul,Fin.sum_univ_three]; /-> ⊢ d ^ 2 * ((fderiv ℝ (↑b) (d • y)) (ee 0) ^ 2 / 2 + (fderiv ℝ (↑b) (d • y)) (ee 1) ^ 2 / 2 + (fderiv ℝ (↑b) (d • y)) (ee 2) ^ 2 / 2) = (d * (fderiv ℝ (↑b) (d • y)) (ee 0)) ^ 2 / 2 + (d * (fderiv ℝ (↑b) (d • y)) (ee 1)) ^ 2 / 2 + (d * (fderiv ℝ (↑b) (d • y)) (ee 2)) ^ 2 / 2 -/ ring
  --> ⊢ d ^ 2 * ((d ^ 3)⁻¹ * ∫ (y : Space), K1 (↑b) y) ≤ e * ((d ^ 3)⁻¹ * ∫ (y : Space), ↑b y ^ 2)
  · linear_combination (d^3)⁻¹*d2.le
lemma pos2 (i : Fin 3) {f : X 2 → ℝ} (h : Te f) (p : i=2 → ∀ a b, f ![b,a] = -f ![a,b]) : 0≤∫ z, en f z := by
  suffices H : ∀ e : ℝ, 0<e → 0≤(∫ z, en f z)+3*e*∫ z, f z^2 by
    --> H : ∀ (e : ℝ), 0 < e → 0 ≤ (∫ (z : X 2), en f z) + 3 * e * ∫ (z : X 2), f z ^ 2
    have t : Tendsto (fun e : ℝ => (∫ z, en f z)+3*e*∫ z, f z^2) (𝓝 0) (𝓝 (∫ z, en f z)) := Continuous.tendsto' (by fun_prop) _ _ (by simp)
    exact ge_of_tendsto (t.mono_left (nhdsWithin_le_nhds (s:=Set.Ioi 0))) (eventually_nhdsWithin_of_forall H)
  intro e he
  --> e : ℝ;  he : 0 < e
  have ie := inv_pos.2 he
  --> ie : 0 < e⁻¹
  obtain ⟨R,hR⟩ := h.c.isCompact.isBounded.exists_norm_le
  --> R : ℝ;  hR : ∀ x ∈ tsupport f, ‖x‖ ≤ R
  obtain ⟨g,gs,gc,gf,N,T,hN,hT,Np,TN⟩ := far (R+e⁻¹) he
  --> g : Space → ℝ;  gs : ContDiff ℝ (↑⊤) g;  gc : HasCompactSupport g
  --> gf : ∀ (y : Space), g y ≠ 0 → R + e⁻¹ ≤ ‖y‖;  N T : ℝ;  hN : HI (fun y => g y ^ 2) N
  --> hT : HI (K1 g) T;  Np : 0 < N;  TN : T ≤ e * N
  have sep {y z} (a : g y*f z ≠ 0) (j) : ‖z j‖+e⁻¹≤‖y‖ := by
    linarith [gf y (left_ne_zero_of_mul a),hR z (subset_tsupport f (right_ne_zero_of_mul a)),norm_le_pi_norm z j]
  let F (x : X 3) := g (x i)*f (fun j => x (i.succAbove j))
  have FJ (y z) : F (J i y z) = g y*f z := by simp [F,J]
  have t : Te F := by
    refine ⟨(gs.comp (by fun_prop)).mul (h.s.comp (by fun_prop)),HasCompactSupport.intro ((IsCompact.prod gc h.c).image (f:=fun p => J i p.1 p.2) (by unfold J; fun_prop)) fun x hx => ?_⟩
    --> x : X 3;  hx : x ∉ (fun p => J i p.1 p.2) '' tsupport g ×ˢ tsupport f  ⊢ F x = 0
    by_contra c
    --> c : ¬F x = 0  ⊢ False
    exact hx ⟨(x i,i.removeNth x),⟨subset_tsupport g (left_ne_zero_of_mul c),subset_tsupport f (right_ne_zero_of_mul c)⟩,by simp [J]⟩
  have P : 0≤∫ x, en F x := by
    have s : tsupport F ⊆ {x | ‖x (i.succAbove 0)‖+e⁻¹≤‖x i‖} := closure_minimal (fun x hx => sep hx 0) (isClosed_le (by fun_prop) (by fun_prop))
    by_cases c : i=2
    --> c : i = 2
    · refine pos3 t (pau fun x => ?_)
      --> x : X 3  ⊢ F (sw x) = -F x
      have a (x : X 3) : (fun j => x ((2:Fin 3).succAbove j)) = ![x 0,x 1] := by funext j; /-> j : Fin 2  ⊢ x (Fin.succAbove 2 j) = ![x 0, x 1] j -/ fin_cases j <;> rfl
      simp only [F,c,a,sw0,sw1,sw2,p c (x 0) (x 1)]; /-> ⊢ g (x 2) * -f ![x 0, x 1] = -(g (x 2) * f ![x 0, x 1]) -/ ring
    --> c : ¬i = 2
    · refine posD t fun x => ?_
      --> x : X 3  ⊢ x ∉ tsupport F ∨ sw x ∉ tsupport F
      by_contra! q
      --> q : x ∈ tsupport F ∧ sw x ∈ tsupport F  ⊢ False
      have a := s q.1
      --> a : x ∈ {x | ‖x (i.succAbove 0)‖ + e⁻¹ ≤ ‖x i‖}
      have b := s q.2
      --> b : sw x ∈ {x | ‖x (i.succAbove 0)‖ + e⁻¹ ≤ ‖x i‖}
      obtain r|r : i=0 ∨ i=1 := by omega
      all_goals simp [r] at a b; linarith
  have pr {u : Space → ℝ} {v : X 2 → ℝ} {a b} (h : HI u a) (l : HI v b) : HI (fun p : Space × X 2 => u p.1*v p.2) (a*b) :=
    ⟨h.i.mul_prod l.i,by rw [← h.e,← l.e]; /-> u : Space → ℝ;  v : X 2 → ℝ;  a b : ℝ;  h : HI u a;  l : HI v b  ⊢ ∫ (x : Space × X 2), u x.1 * v x.2 = (∫ (x : Space), u x) * ∫ (x : X 2), v x -/ exact integral_prod_mul u v⟩
  have a : HI (fun p : Space × X 2 => en F (J i p.1 p.2)) (∫ x, en F x) := ⟨(intJ i _).2 t.ie,eqJ i _⟩
  have := a.le ((pr hN (hi h.ie)).add (pr (hT.add (hN.mul (2*e))) (hi h.i2))) (by
    --> ⊢ ∀ (x : Space × X 2), en F (J i x.1 x.2) ≤ g x.1 ^ 2 * en f x.2 + (K1 g x.1 + 2 * e * g x.1 ^ 2) * f x.2 ^ 2
    rintro ⟨y,z⟩
    --> y : Space;  z : X 2
    --> ⊢ en F (J i (y, z).1 (y, z).2) ≤ g (y, z).1 ^ 2 * en f (y, z).2 + (K1 g (y, z).1 + 2 * e * g (y, z).1 ^ 2) * f (y, z).2 ^ 2
    have a : en (fun z => g y*f z) z = g y^2*en f z := by
      have e (i k) : D i k (fun _ => g y) z = 0 := by simp [D]
      --> he : 0 < e✝;  ie : 0 < e✝⁻¹;  gf : ∀ (y : Space), g y ≠ 0 → R + e✝⁻¹ ≤ ‖y‖;  TN : T ≤ e✝ * N
      --> sep : ∀ {y : Space} {z : X 2}, g y * f z ≠ 0 → ∀ (j : Fin 2), ‖z j‖ + e✝⁻¹ ≤ ‖y‖
      --> e : ∀ (i : Fin 2) (k : Fin 3), D i k (fun x => g y) z = 0
      simp only [en,K,Dmul contDiff_const h.s,e,Fin.sum_univ_three,Fin.sum_univ_two]; /-> ⊢ (0 * f z + g y * D 0 0 f z) ^ 2 / 2 + (0 * f z + g y * D 0 1 f z) ^ 2 / 2 + (0 * f z + g y * D 0 2 f z) ^ 2 / 2 + ((0 * f z + g y * D 1 0 f z) ^ 2 / 2 + (0 * f z + g y * D 1 1 f z) ^ 2 / 2 + (0 * f z + g y * D 1 2 f z) ^ 2 / 2) + V z * (g y * f z) ^ 2 = g y ^ 2 * (D 0 0 f z ^ 2 / 2 + D 0 1 f z ^ 2 / 2 + D 0 2 f z ^ 2 / 2 + (D 1 0 f z ^ 2 / 2 + D 1 1 f z ^ 2 / 2 + D 1 2 f z ^ 2 / 2) + V z * f z ^ 2) -/ ring
    have b (k) : D i k F (J i y z) = fderiv ℝ g y (ee k)*f z := by
      have d := hD t.s i k (J i y z)
      --> d : HasDerivAt (fun t => F (ln i k (J i y z) t)) (D i k F (J i y z)) 0
      have l (t) : ln i k (J i y z) t = J i (y+t • ee k) z := by simp [ln,J]
      simp only [l,FJ] at d
      --> d : HasDerivAt (fun t => g (y + t • ee k) * f z) (D i k F (J i y z)) 0
      exact d.unique (HasDerivAt.mul_const ((gs.differentiable (by simp) y).hasFDerivAt.hasLineDerivAt (ee k)) (f z))
    have c : (1/‖y-z 0‖+1/‖y-z 1‖-vv y)*(g y*f z)^2 ≤ 2*e*(g y*f z)^2 := by
      by_cases o : g y*f z=0
      --> o : g y * f z = 0
      · simp [o]
      --> o : ¬g y * f z = 0
      have l (j) : 1/‖y-z j‖≤e := by
        rw [one_div]; apply inv_le_of_inv_le₀ he; /-> ⊢ e⁻¹ ≤ ‖y - z j‖ -/ linarith [sep o j,norm_sub_norm_le y (z j)]
      have : 0≤vv y := by unfold vv; /-> ⊢ 0 ≤ 14 / ‖y - cA‖ + 2 / ‖y - cB‖ -/ positivity
      exact mul_le_mul_of_nonneg_right (by linarith [l 0,l 1]) (sq_nonneg _)
    simp only [enJ t,FJ,a,K,b,K1,Fin.sum_univ_three]; /-> ⊢ g y ^ 2 * en f z + (((fderiv ℝ g y) (ee 0) * f z) ^ 2 / 2 + ((fderiv ℝ g y) (ee 1) * f z) ^ 2 / 2 + ((fderiv ℝ g y) (ee 2) * f z) ^ 2 / 2) + (1 / ‖y - z 0‖ + 1 / ‖y - z 1‖ - vv y) * (g y * f z) ^ 2 ≤ g y ^ 2 * en f z + ((fderiv ℝ g y) (ee 0) ^ 2 / 2 + (fderiv ℝ g y) (ee 1) ^ 2 / 2 + (fderiv ℝ g y) (ee 2) ^ 2 / 2 + 2 * e * g y ^ 2) * f z ^ 2 -/ linarith)
  --> this : ∫ (x : X 3), en F x ≤ (N * ∫ (x : X 2), en f x) + (T + 2 * e * N) * ∫ (x : X 2), f x ^ 2
  have q : 0≤∫ z, f z^2 := by positivity
  refine nonneg_of_mul_nonneg_right ?_ Np
  --> ⊢ 0 ≤ N * ((∫ (z : X 2), en f z) + 3 * e * ∫ (z : X 2), f z ^ 2)
  nlinarith [mul_le_mul_of_nonneg_right TN q]
lemma ion (i : Fin 3) {f : X 3 → ℝ} (h : Te f) (p : Pauli 2 f) {w : Space → ℝ} (c : Continuous w) (wp : ∀ y, 0≤w y) :
    (∫ x, w (x i)*K i f x)-(∫ x, w (x i)*f x^2*vv (x i)) ≤ ∫ x, w (x i)*en f x := by
  have cw : Continuous fun x : X 3 => w (x i) := by fun_prop
  have a := (hi (h.iwe cw)).sub ((hi (h.iwK cw i)).sub (hi (h.iv cw i)))
  --> a : HI (fun x => w (x i) * en f x - (w (x i) * K i f x - w (x i) * f x ^ 2 * vv (x i))) ((∫ (x : X (2 + 1)), w (x i) * en f x) - ((∫ (x : X 3), w (x i) * K i f x) - ∫ (x : X 3), w (x i) * f x ^ 2 * vv (x i)))
  have b := (intJ i _).2 a.i
  --> b : Integrable (fun p => w (J i p.1 p.2 i) * en f (J i p.1 p.2) - (w (J i p.1 p.2 i) * K i f (J i p.1 p.2) - w (J i p.1 p.2 i) * f (J i p.1 p.2) ^ 2 * vv (J i p.1 p.2 i))) (volume.prod volume)
  rw [← sub_nonneg,← a.e,← eqJ i,integral_prod _ b]
  --> ⊢ 0 ≤ ∫ (x : Space) (y : X 2), w (J i (x, y).1 (x, y).2 i) * en f (J i (x, y).1 (x, y).2) - (w (J i (x, y).1 (x, y).2 i) * K i f (J i (x, y).1 (x, y).2) - w (J i (x, y).1 (x, y).2 i) * f (J i (x, y).1 (x, y).2) ^ 2 * vv (J i (x, y).1 (x, y).2 i))
  apply integral_nonneg_of_ae
  --> ⊢ 0 ≤ᵐ[volume] fun x => ∫ (y : X 2), …
  filter_upwards [b.prod_right_ae] with y hy
  --> y : Space
  --> hy : Integrable (fun y_1 => w (J i y y_1 i) * en f (J i y y_1) - (w (J i y y_1 i) * K i f (J i y y_1) - w (J i y y_1 i) * f (J i y y_1) ^ 2 * vv (J i y y_1 i))) volume
  --> ⊢ 0 y ≤ ∫ (y_1 : X 2), w (J i y y_1 i) * en f (J i y y_1) - (w (J i y y_1 i) * K i f (J i y y_1) - w (J i y y_1 i) * f (J i y y_1) ^ 2 * vv (J i y y_1 i))
  have q := pos2 i (h.fib i y) (by
    --> ⊢ i = 2 → ∀ (a b : Space), f (J i y ![b, a]) = -f (J i y ![a, b])
    rintro rfl a b
    --> cw : Continuous fun x => w (x 2)
    --> a✝ : HI (fun x => w (x 2) * en f x - (w (x 2) * K 2 f x - w (x 2) * f x ^ 2 * vv (x 2))) ((∫ (x : X (2 + 1)), w (x 2) * en f x) - ((∫ (x : X 3), w (x 2) * K 2 f x) - ∫ (x : X 3), w (x 2) * f x ^ 2 * vv (x 2)))
    --> b✝ : Integrable (fun p => w (J 2 p.1 p.2 2) * en f (J 2 p.1 p.2) - (w (J 2 p.1 p.2 2) * K 2 f (J 2 p.1 p.2) - w (J 2 p.1 p.2 2) * f (J 2 p.1 p.2) ^ 2 * vv (J 2 p.1 p.2 2))) (volume.prod volume)
    --> hy : Integrable (fun y_1 => w (J 2 y y_1 2) * en f (J 2 y y_1) - (w (J 2 y y_1 2) * K 2 f (J 2 y y_1) - w (J 2 y y_1 2) * f (J 2 y y_1) ^ 2 * vv (J 2 y y_1 2))) volume
    --> a b : Space  ⊢ f (J 2 y ![b, a]) = -f (J 2 y ![a, b])
    rw [← p 0 1 (by decide) (by decide)]; congr 1; funext j; /-> j : Fin (2 + 1)  ⊢ J 2 y ![b, a] j = (J 2 y ![a, b] ∘ ⇑(Equiv.swap 0 1)) j -/ fin_cases j <;> rfl)
  --> q : 0 ≤ ∫ (z : X 2), en (fun z => f (J i y z)) z
  refine (mul_nonneg (wp y) q).trans (((hi (h.fib i y).ie).mul (w y)).le (hi hy) fun z => ?_)
  --> z : X (1 + 1)
  --> ⊢ w y * en (fun z => f (J i y z)) z ≤ w (J i y z i) * en f (J i y z) - (w (J i y z i) * K i f (J i y z) - w (J i y z i) * f (J i y z) ^ 2 * vv (J i y z i))
  have e : J i y z i = y := by simp [J]
  simp only [enJ h,e]
  --> ⊢ w y * en (fun z => f (J i y z)) z ≤ w y * (en (fun z => f (J i y z)) z + K i f (J i y z) + (1 / ‖y - z 0‖ + 1 / ‖y - z 1‖ - vv y) * f (J i y z) ^ 2) - (w y * K i f (J i y z) - w y * f (J i y z) ^ 2 * vv y)
  linear_combination mul_nonneg (wp y) (show 0≤(1/‖y-z 0‖+1/‖y-z 1‖)*f (J i y z)^2 by positivity)
def cr (i : Fin 3) (w f : X 3 → ℝ) (x : X 3) := ∑ k, D i k w x*D i k f x*f x/2
lemma Te.ic {f w : X 3 → ℝ} (h : Te f) (s : ContDiff ℝ (⊤:ℕ∞) w) (i) : Integrable (cr i w f) :=
  h.int (by have := cD h.s; have := cD s; have := h.s.continuous; unfold cr; fun_prop) (by simp +contextual [cr])
def hv (w f : X 3 → ℝ) (x : X 3) := w x*en f x+∑ i, cr i w f x
def Near (P : (X 3 → ℝ) → Prop) := ∃ e>0, ∀ f, Mo.IsState f → Mo.energy f≤Mo.groundEnergy+e → P f
lemma hyper {w : X 3 → ℝ} (s : ContDiff ℝ (⊤:ℕ∞) w) (sy : ∀ x, w (sw x)=w x) {M : ℝ} (b : ∀ x, w x≤M) (bd : ∀ i k x, |D i k w x|≤M) :
    Near fun f => ∀ v, HI (hv w f) v → v≤0.01 := by
  have e1 : ∀ᶠ t : ℝ in 𝓝 0, t*M<3/4 := ContinuousAt.eventually_lt (by fun_prop) (by fun_prop) (by simp)
  have e2 : ∀ᶠ t : ℝ in 𝓝 0, t*M^2<0.001 := ContinuousAt.eventually_lt (by fun_prop) (by fun_prop) (by norm_num)
  obtain ⟨t,ht,t1,t2⟩ := (e1.and e2).exists_gt
  --> t : ℝ;  ht : 0 < t;  t1 : t * M < 3 / 4;  t2 : t * M ^ 2 < 1e-3
  refine ⟨t/200,by positivity,fun f h he v H => ?_⟩
  --> f : (Fin 3 → Space) → ℝ;  h : Mo.IsState f;  he : Mo.energy f ≤ Mo.groundEnergy + t / 200;  v : ℝ
  --> H : HI (hv w f) v
  have T : Te f := ⟨h.1,h.2.1⟩
  have l (x) : 1/4≤1-t*w x := by nlinarith [b x]
  have p (x) : 0<1-t*w x := by linarith [l x]
  let m (x) := √(1-t*w x)
  have ms : ContDiff ℝ (⊤:ℕ∞) m := ContDiff.sqrt (by fun_prop) fun x => (p x).ne'
  have U : Te fun x => m x*f x := ⟨ms.mul T.s,T.cs (by simp +contextual)⟩
  have P := pos3 U (pau fun x => by
    --> x : X 3  ⊢ m (sw x) * f (sw x) = -(m x * f x)
    have : f (sw x) = -f x := h.2.2.1 0 1 (by decide) (by decide) x
    simp [m,sy,this])
  --> P : 0 ≤ ∫ (x : X 3), en (fun x => m x * f x) x
  have := (hi U.ie).le (((ener h).sub (H.mul t)).add ((HI.mk T.i2 h.2.2.2).mul (9/2*t^2*M^2))) fun x => by
    --> x : X (2 + 1)  ⊢ en (fun x => m x * f x) x ≤ en f x - t * hv w f x + 9 / 2 * t ^ 2 * M ^ 2 * f x ^ 2
    have m2 : m x^2=1-t*w x := Real.sq_sqrt (p x).le
    have mp : 0 < m x := Real.sqrt_pos.2 (p x)
    have a (i k) : D i k (fun x => m x*f x) x^2 ≤ (1-t*w x)*D i k f x^2-t*D i k w x*D i k f x*f x+t^2*M^2*f x^2 := by
      have d := (hD ms i k x).unique ((((hD s i k x).const_mul t).const_sub 1).sqrt (p _).ne')
      --> d : D i k m x = -(t * D i k w x) / (2 * √(1 - t * w (ln i k x 0)))
      simp only [ln0] at d
      --> d : D i k m x = -(t * D i k w x) / (2 * √(1 - t * w x))
      have e : D i k m x*(2*m x) = -(t*D i k w x) := (eq_div_iff (by positivity)).1 d
      have q : D i k w x^2≤M^2 := sq_le_sq' (abs_le.1 (bd i k x)).1 (abs_le.1 (bd i k x)).2
      have r : D i k m x^2≤t^2*M^2 := by
        have e2 := congrArg (·^2) e
        --> e2 : (D i k m x * (2 * m x)) ^ 2 = (-(t * D i k w x)) ^ 2
        linear_combination e2+t^2*q+4*D i k m x^2*l x-4*D i k m x^2*m2
      rw [Dmul ms T.s]
      --> ⊢ (D i k m x * f x + m x * D i k f x) ^ 2 ≤ …
      linear_combination f x^2*r+D i k f x^2*m2+f x*D i k f x*e
    simp only [hv,en,K,cr,Fin.sum_univ_three]; erw [Fin.sum_univ_three]
    linear_combination (a 0 0+a 0 1+a 0 2+a 1 0+a 1 1+a 1 2+a 2 0+a 2 1+a 2 2)/2+V x*f x^2*m2
  --> this : ∫ (x : X (2 + 1)), en (fun x => m x * f x) x ≤ Mo.energy f - Mo.groundEnergy - t * v + 9 / 2 * t ^ 2 * M ^ 2 * 1
  apply le_of_mul_le_mul_left _ ht
  --> ⊢ t * v ≤ t * 1e-2
  nlinarith [mul_lt_mul_of_pos_left t2 ht]
lemma gval {A} {l u : ℝ} (a : Near fun f => l≤A f) (b : Near fun f => A f≤u) : l≤Mo.groundValue A ∧ Mo.groundValue A≤u := by
  have k (v) (h : Near fun f => v≤A f) : v≤u := by
    obtain ⟨e,he,h⟩ := h
    --> e : ℝ;  he : e > 0
    --> h : ∀ (f : (Fin 3 → Space) → ℝ), Mo.IsState f → Mo.energy f ≤ Mo.groundEnergy + e → (fun f => v ≤ A f) f
    obtain ⟨d,hd,b⟩ := b
    --> d : ℝ;  hd : d > 0
    --> b : ∀ (f : (Fin 3 → Space) → ℝ), Mo.IsState f → Mo.energy f ≤ Mo.groundEnergy + d → (fun f => A f ≤ u) f
    obtain ⟨_,⟨f,s,rfl⟩,q⟩ := Real.lt_sInf_add_pos (Set.Nonempty.image Mo.energy (s:={f | Mo.IsState f}) exS) (lt_min he hd)
    --> f : (Fin 3 → Space) → ℝ;  s : f ∈ {f | Mo.IsState f}
    --> q : Mo.energy f < sInf (Mo.energy '' {f | Mo.IsState f}) + min e d
    change _<Mo.groundEnergy+_ at q
    --> q : Mo.energy f < Mo.groundEnergy + min e d
    exact (h f s (by linarith [min_le_left e d])).trans (b f s (by linarith [min_le_right e d]))
  exact ⟨le_csSup ⟨u,k⟩ a,csSup_le ⟨l,a⟩ k⟩
structure Cert (w w1 w2 g g1 : ℝ → ℝ) (C : ℝ) : Prop where
  a : Pro w w1
  b : Pro w1 w2
  c : Pro g g1
  p : ∀ s, 0 < s → 0<w s
  q : ∀ s, 0 < s → 0≤g s-14*w s
  r : ∀ s, 0 < s → 0≤ -g1 s
  m : ∀ s, 0 < s → 0≤ w s*(C-(w2 s+2*w1 s/s)/4+(g s-14*w s)/s+g1 s/2-3.71*w s)-g s^2/2
  k : ∀ s, 0 < s → 0≤w2 s-w1 s/s-2.99997/s^3+10^24*s^2
  t : ∀ s, 0.16≤ s → w s≤0.14
  bd : ∀ a, 0<a → ∃ M, ∀ s, a≤ s → w s≤M ∧ |w1 s|≤M
variable {w w1 w2 g g1 : ℝ → ℝ} {C : ℝ}
lemma Cert.pt (c : Cert w w1 w2 g g1 C) {s b r a : ℝ} (hb : 0<b) (hr : 0≤r) (rb : r≤b) (bs : b≤ s) (e : s^2=r^2+a^2) :
    14*w s/b+2.99997*a^2/4/s^5+3.71*w s+g s^2/w s/2*(r/b)^2 ≤ C+10^24*a^2/4+(3*g s/b+(g1 s/s/b-g s/b^3)*r^2)/2-(3*w1 s/s+(w2 s/s^2-w1 s/s^3)*r^2)/4 := by
  have hs := hb.trans_le bs
  --> hs : 0 < s
  have p := c.p s hs
  --> p : 0 < w s
  have q := c.q s hs
  --> q : 0 ≤ g s - 14 * w s
  have gp : 0≤g s := by linarith
  have l : r/b≤1 := div_le_one_of_le₀ rb hb.le
  have l2 : (r/b)^2≤1 := pow_le_one₀ (by positivity) l
  have l3 : r/s*(r/b)≤1 := mul_le_one₀ (div_le_one_of_le₀ (rb.trans bs) hs.le) (by positivity) l
  have A := div_nonneg (c.m s hs) p.le
  --> A : 0 ≤ (w s * (C - (w2 s + 2 * w1 s / s) / 4 + (g s - 14 * w s) / s + g1 s / 2 - 3.71 * w s) - g s ^ 2 / 2) / w s
  rw [sub_div,mul_div_cancel_left₀ _ p.ne'] at A
  --> A : 0 ≤ C - (w2 s + 2 * w1 s / s) / 4 + (g s - 14 * w s) / s + g1 s / 2 - 3.71 * w s - g s ^ 2 / 2 / w s
  have B := div_le_div_of_nonneg_left q hb bs
  --> B : (g s - 14 * w s) / s ≤ (g s - 14 * w s) / b
  have E : 3*w1 s/s+(w2 s/s^2-w1 s/s^3)*r^2 = w2 s+2*w1 s/s-a^2/s^2*(w2 s-w1 s/s+10^24*s^2)+10^24*a^2 := by
    rw [show r^2=s^2-a^2 by linarith]; field_simp; /-> ⊢ 3 * w1 s * s ^ 2 + (s * w2 s - w1 s) * (s ^ 2 - a ^ 2) = s ^ 2 * (s * w2 s + w1 s * 2) - a ^ 2 * (s * w2 s - w1 s + s ^ 3 * 10 ^ 24) + s ^ 3 * a ^ 2 * 10 ^ 24 -/ ring
  linear_combination A+B+E/4+a^2/s^2/4*c.k s hs+(g s^2/w s/2+g s/b/2)*l2+(mul_le_mul_of_nonneg_left l3 (c.r s hs))/2
def sp (a : ℝ) (i : Fin 3) (f : X 3 → ℝ) := ∫ x, spike a ‖x i-cA‖*f x^2
lemma Te.isp {f : X 3 → ℝ} (h : Te f) {a} (ha : 0<a) (i) : HI (fun x => spike a ‖x i-cA‖*f x^2) (sp a i f) :=
  hi (h.iw (by unfold spike; /-> ⊢ Continuous fun x => 3 * a ^ 2 / (4 * Real.pi * √(‖x i - cA‖ ^ 2 + a ^ 2) ^ 5) -/ exact Continuous.div (by fun_prop) (by fun_prop) fun x => by positivity))
def W (w : ℝ → ℝ) (a : ℝ) (i : Fin 3) (x : X 3) := w (S i cA a x)+0.02
lemma Cert.rw (c : Cert w w1 w2 g g1 C) {a} (ha : 0<a) (i) : Rad i cA (W w a i) (fun x => w1 (S i cA a x)/S i cA a x) :=
  Pro.rad (w:=fun s => w s+0.02) ⟨fun s h => (c.a.s s h).add contDiffAt_const,fun s h => (c.a.d s h).add_const _⟩ i cA ha
lemma Cert.off (c : Cert w w1 w2 g g1 C) {a} (ha : 0<a) {i j} (h : j≠i) (k x) : D j k (W w a i) x=0 := by
  rw [← (hD (c.rw ha i).s j k x).deriv]; /-> ⊢ deriv (fun t => W w a i (ln j k x t)) 0 = 0 -/ simp [W,S,ln,h.symm]
lemma Cert.one (c : Cert w w1 w2 g g1 C) {a} (ha : 0<a) (sm : a<1e-14) (i) {f} (h : Mo.IsState f) :
    ∃ v, HI (hv (W w a i) f) v ∧ 0.99999*Real.pi*sp a i f≤C+9.01+v := by
  have t : Te f := ⟨h.1,h.2.1⟩
  have R := c.rw ha i
  --> R : Rad i cA (W w a i) fun x => w1 (S i cA a x) / S i cA a x
  have cw := (c.a.rad i cA ha).s.continuous
  --> cw : Continuous fun x => w (S i cA a x)
  have wp (x) := c.p _ (Sp i cA ha x)
  --> wp : ∀ (x : X 3), 0 < w (S i cA a x)
  have N := HI.mk t.i2 h.2.2.2
  --> N : HI (fun x => f x ^ 2) 1
  have ic := hi (t.ic R.s i)
  --> ic : HI (cr i (W w a i) f) (∫ (x : X 3), cr i (W w a i) f x)
  refine ⟨_,((hi (t.iwe R.s.continuous)).add ic).cg fun x => ?_,?_⟩
  --> x : X (2 + 1)  ⊢ W w a i x * en f x + cr i (W w a i) f x = hv (W w a i) f x
  · rw [hv,Finset.sum_eq_single i (fun j _ h => by simp [cr,c.off ha h]) (by simp)]
  --> ⊢ 0.99999 * Real.pi * sp a i f ≤ C + 9.01 + ((∫ (x : X (2 + 1)), W w a i x * en f x) + ∫ (x : X 3), cr i (W w a i) f x)
  have A : (∫ x, W w a i x*K i f x)-(∫ x, W w a i x*f x^2*vv (x i)) ≤ ∫ x, W w a i x*en f x :=
    ion i t h.2.2.1 (w:=fun y => W w a i fun _ => y) (R.s.continuous.comp (by fun_prop)) (fun y => add_nonneg (wp _).le (by norm_num))
  have B := ((hi (t.iwK cw i)).add ((hi (t.iK i)).mul 0.02)).le (hi (t.iwK R.s.continuous i)) fun x => by unfold W; /-> x : X 3  ⊢ w (S i cA a x) * K i f x + 2e-2 * K i f x ≤ (w (S i cA a x) + 2e-2) * K i f x -/ linarith
  --> B : (∫ (x : X 3), w (S i cA a x) * K i f x) + 2e-2 * ∫ (x : X 3), K i f x ≤ ∫ (x : X 3), W w a i x * K i f x
  have s (c) := hi (sing1 i t (continuous_const (y:=1)) c)
  --> s : ∀ (c : Space), HI (fun x => 1 * f x ^ 2 / ‖x i - c‖) (∫ (x : X (2 + 1)), 1 * f x ^ 2 / ‖x i - c‖)
  have E := (hi (t.iv R.s.continuous i)).le ((((hi (sing1 i t cw cA)).mul 14).add ((hi (t.iw cw)).mul 3.71)).add (((s cA).mul 0.28).add ((s cB).mul 0.32))) fun x => by
    --> x : X (2 + 1)
    --> ⊢ W w a i x * f x ^ 2 * vv (x i) ≤ 14 * (w (S i cA a x) * f x ^ 2 / ‖x i - cA‖) + 3.71 * (w (S i cA a x) * f x ^ 2) + (0.28 * (1 * f x ^ 2 / ‖x i - cA‖) + 0.32 * (1 * f x ^ 2 / ‖x i - cB‖))
    have p := wp x
    --> p : 0 < w (S i cA a x)
    have : w (S i cA a x)*(2/‖x i-cB‖)≤3.71*w (S i cA a x)+0.28/‖x i-cB‖ := by
      by_cases l : 0.16≤S i cA a x
      --> l : 0.16 ≤ S i cA a x
      · linear_combination (2/‖x i-cB‖)*c.t _ l+3.71*p.le
      --> l : ¬0.16 ≤ S i cA a x
      have d : ‖cA-cB‖^2=0.49 := by rw [n2]; simp [cA,cB,Fin.sum_univ_three]; /-> ⊢ (-87e-3 - 0.613) ^ 2 = 0.49 -/ norm_num
      have d : 0.7≤‖cA-cB‖ := by nlinarith [norm_nonneg (cA-cB)]
      have tr := dist_triangle_left cA cB (x i)
      --> tr : dist cA cB ≤ dist (x i) cA + dist (x i) cB
      simp only [dist_eq_norm] at tr
      --> tr : ‖cA - cB‖ ≤ ‖x i - cA‖ + ‖x i - cB‖
      have := Sr i cA a x
      --> this : ‖x i - cA‖ ≤ S i cA a x
      have u : 2/‖x i-cB‖≤3.71 := by rw [div_le_iff₀] <;> linarith
      have : 0≤0.28/‖x i-cB‖ := by positivity
      nlinarith
    unfold W vv; /-> ⊢ (w (S i cA a x) + 2e-2) * f x ^ 2 * (14 / ‖x i - cA‖ + 2 / ‖x i - cB‖) ≤ … -/ linear_combination f x^2*this
  --> E : ∫ (x : X (2 + 1)), W w a i x * f x ^ 2 * vv (x i) ≤ ((14 * ∫ (x : X (2 + 1)), w (S i cA a x) * f x ^ 2 / ‖x i - cA‖) + 3.71 * ∫ (x : X 3), w (S i cA a x) * f x ^ 2) + ((0.28 * ∫ (x : X (2 + 1)), 1 * f x ^ 2 / ‖x i - cA‖) + 0.32 * ∫ (x : X (2 + 1)), 1 * f x ^ 2 / ‖x i - cB‖)
  have F := limS i cA t cw (fun x => (wp x).le) ha (M:=((∫ x, w (S i cA a x)*K i f x)+(∫ x, cr i (W w a i) f x)+C+10^24*a^2/4-0.99999*Real.pi*sp a i f-3.71*∫ x, w (S i cA a x)*f x^2)/14) fun b hb ba v H => by
    --> b : ℝ;  hb : 0 < b;  ba : b < a;  v : ℝ;  H : HI (fun x => w (S i cA a x) / S i cA b x * f x ^ 2) v
    --> ⊢ v ≤ (((∫ (x : X 3), w (S i cA a x) * K i f x) + ∫ (x : X 3), cr i (W w a i) f x) + C + 10 ^ 24 * a ^ 2 / 4 - 0.99999 * Real.pi * sp a i f - 3.71 * ∫ (x : X 3), w (S i cA a x) * f x ^ 2) / 14
    have u := ((c.c.rad i cA ha).mul (pinv.rad i cA hb)).ibp t
    --> u : HI (fun x => (3 * (g (S i cA a x) * (S i cA b x)⁻¹) + (g1 (S i cA a x) / S i cA a x * (S i cA b x)⁻¹ + g (S i cA a x) * (-(S i cA b x ^ 2)⁻¹ / S i cA b x)) * ‖x i - cA‖ ^ 2) * f x ^ 2 + 2 * (g (S i cA a x) * (S i cA b x)⁻¹) * f x * Y i cA f x) 0
    have z := ((c.b.rad i cA ha).mul (pinv.rad i cA ha)).ibp t
    --> z : HI (fun x => (3 * (w1 (S i cA a x) * (S i cA a x)⁻¹) + (w2 (S i cA a x) / S i cA a x * (S i cA a x)⁻¹ + w1 (S i cA a x) * (-(S i cA a x ^ 2)⁻¹ / S i cA a x)) * ‖x i - cA‖ ^ 2) * f x ^ 2 + 2 * (w1 (S i cA a x) * (S i cA a x)⁻¹) * f x * Y i cA f x) 0
    have := (((H.mul 14).add ((t.isp ha i).mul (0.99999*Real.pi))).add ((hi (t.iw cw)).mul 3.71)).le ((((hi (t.iwK cw i)).add ic).add (N.mul (C+10^24*a^2/4))).add ((u.mul (1/2)).sub (z.mul (1/4)))) fun x => by
      --> x : X (2 + 1)  ⊢ (long)
      have p := wp x
      --> p : 0 < w (S i cA a x)  ⊢ (long)
      have P := c.pt (s:=S i cA a x) (Sp i cA hb x) (norm_nonneg _) (Sr i cA b x) (by unfold S; gcongr) (S2 i cA a x)
      have e1 : Real.pi*spike a ‖x i-cA‖=3*a^2/4/S i cA a x^5 := by unfold spike S; /-> ⊢ Real.pi * (3 * a ^ 2 / (4 * Real.pi * √(‖x i - cA‖ ^ 2 + a ^ 2) ^ 5)) = 3 * a ^ 2 / 4 / √(‖x i - cA‖ ^ 2 + a ^ 2) ^ 5 -/ field_simp
      have e2 : cr i (W w a i) f x=w1 (S i cA a x)/S i cA a x*f x*Y i cA f x/2 := by
        simp only [cr,R.d,Y,Fin.sum_univ_three]; /-> ⊢ w1 (S i cA a x) / S i cA a x * ((x i).ofLp 0 - cA.ofLp 0) * D i 0 f x * f x / 2 + w1 (S i cA a x) / S i cA a x * ((x i).ofLp 1 - cA.ofLp 1) * D i 1 f x * f x / 2 + w1 (S i cA a x) / S i cA a x * ((x i).ofLp 2 - cA.ofLp 2) * D i 2 f x * f x / 2 = w1 (S i cA a x) / S i cA a x * f x * (((x i).ofLp 0 - cA.ofLp 0) * D i 0 f x + ((x i).ofLp 1 - cA.ofLp 1) * D i 1 f x + ((x i).ofLp 2 - cA.ofLp 2) * D i 2 f x) / 2 -/ ring
      have Q : 0≤w (S i cA a x)*K i f x+g (S i cA a x)/S i cA b x*f x*Y i cA f x+g (S i cA a x)^2/w (S i cA a x)/2*(‖x i-cA‖/S i cA b x)^2*f x^2 := by
        refine (mul_nonneg p.le (sqK i cA f x (g (S i cA a x)/w (S i cA a x)/S i cA b x))).trans_eq ?_
        --> ⊢ w (S i cA a x) * (K i f x + g (S i cA a x) / w (S i cA a x) / S i cA b x * f x * Y i cA f x + (g (S i cA a x) / w (S i cA a x) / S i cA b x) ^ 2 * ‖x i - cA‖ ^ 2 * f x ^ 2 / 2) = …
        have := Sp i cA hb x
        --> this : 0 < S i cA b x
        field_simp
      linear_combination f x^2*P+Q+0.99999*f x^2*e1-e2
    --> this : 14 * v + 0.99999 * Real.pi * sp a i f + 3.71 * ∫ (x : X 3), w (S i cA a x) * f x ^ 2 ≤ ((∫ (x : X 3), w (S i cA a x) * K i f x) + ∫ (x : X 3), cr i (W w a i) f x) + (C + 10 ^ 24 * a ^ 2 / 4) * 1 + (1 / 2 * 0 - 1 / 4 * 0)
    linarith
  --> F : ∫ (x : X (2 + 1)), w (S i cA a x) * f x ^ 2 / ‖x i - cA‖ ≤ (((∫ (x : X 3), w (S i cA a x) * K i f x) + ∫ (x : X 3), cr i (W w a i) f x) + C + 10 ^ 24 * a ^ 2 / 4 - 0.99999 * Real.pi * sp a i f - 3.71 * ∫ (x : X 3), w (S i cA a x) * f x ^ 2) / 14
  have G (c) := coul i c t (z:=30) (by norm_num)
  --> G : ∀ (c : Space), ∫ (x : X (2 + 1)), 1 * f x ^ 2 / ‖x i - c‖ ≤ ((∫ (x : X (2 + 1)), K i f x) + 30 ^ 2 / 2 * ∫ (x : X (2 + 1)), f x ^ 2) / 30
  rw [h.2.2.2] at G
  --> G : ∀ (c : Space), … ≤ ((∫ (x : X (2 + 1)), K i f x) + 30 ^ 2 / 2 * 1) / 30
  have : a^2≤1e-28 := by nlinarith only [ha,sm]
  linarith [G cA,G cB]
lemma Cert.val (c : Cert w w1 w2 g g1 C) {B : ℝ} (hB : C+9.1≤0.99999*Real.pi*B) {a} (ha : 0<a) (sm : a<1e-14) :
    -B≤Mo.groundValue (mean (spinSum 2 fun y => spike a ‖y-cA‖)) ∧ Mo.groundValue (mean (spinSum 2 fun y => spike a ‖y-cA‖))≤2*B := by
  obtain ⟨M,hM⟩ := c.bd a ha
  --> M : ℝ;  hM : ∀ (s : ℝ), a ≤ s → w s ≤ M ∧ |w1 s| ≤ M
  have Mp : 0≤M := (abs_nonneg _).trans (hM a le_rfl).2
  have b (i x) : W w a i x≤M+1 := by unfold W; /-> ⊢ w (S i cA a x) + 2e-2 ≤ M + 1 -/ linarith [(hM _ (Sa i cA a x)).1]
  have d (i j k x) : |D j k (W w a i) x|≤M+1 := by
    by_cases e : j=i
    --> e : j = i
    · have p := Sp i cA ha x
      --> p : 0 < S i cA a x
      have l : |x i k-cA k|≤S i cA a x := le_trans (PiLp.norm_apply_le (x i-cA) k) (Sr ..)
      rw [e,(c.rw ha i).d,abs_mul,abs_div,abs_of_pos p,div_mul_eq_mul_div,div_le_iff₀ p]
      --> ⊢ |w1 (S i cA a x)| * |(x i).ofLp k - cA.ofLp k| ≤ (M + 1) * S i cA a x
      exact mul_le_mul (by linarith [(hM _ (Sa i cA a x)).2]) l (abs_nonneg _) (by linarith)
    --> e : ¬j = i
    · rw [c.off ha e,abs_zero]; /-> ⊢ 0 ≤ M + 1 -/ linarith
  have s (i) := (c.rw ha i).s
  --> s : ∀ (i : Fin 3), ContDiff ℝ (↑⊤) (W w a i)
  have m {f} (h : Mo.IsState f) : mean (spinSum 2 fun y => spike a ‖y-cA‖) f=sp a 0 f+sp a 1 f-sp a 2 f := by
    have t := Te.isp ⟨h.1,h.2.1⟩ ha
    --> t : ∀ (i : Fin 3), HI (fun x => spike a ‖x i - cA‖ * f x ^ 2) (sp a i f)
    exact ((((t 0).add (t 1)).sub (t 2)).cg fun x => by simp [spinSum,Fin.sum_univ_three]; ring).e
  have p (i f) : 0≤ sp a i f := by unfold sp spike; /-> ⊢ 0 ≤ ∫ (x : X 3), 3 * a ^ 2 / (4 * Real.pi * √(‖x i - cA‖ ^ 2 + a ^ 2) ^ 5) * f x ^ 2 -/ positivity
  apply gval
  --> ⊢ Near fun f => -B ≤ mean (spinSum 2 fun y => spike a ‖y - cA‖) f
  · obtain ⟨e,he,H⟩ := hyper (s 2) (fun x => rfl) (b 2) (d 2)
    --> e : ℝ;  he : e > 0
    --> H : ∀ (f : (Fin 3 → Space) → ℝ), Mo.IsState f → Mo.energy f ≤ Mo.groundEnergy + e → (fun f => ∀ (v : ℝ), HI (hv (W w a 2) f) v → v ≤ 1e-2) f
    refine ⟨e,he,fun f h l => ?_⟩
    --> f : (Fin 3 → Space) → ℝ;  h : Mo.IsState f;  l : Mo.energy f ≤ Mo.groundEnergy + e
    --> ⊢ (fun f => -B ≤ mean (spinSum 2 fun y => spike a ‖y - cA‖) f) f
    obtain ⟨v,i,q⟩ := c.one ha sm 2 h
    --> v : ℝ;  i : HI (hv (W w a 2) f) v;  q : 0.99999 * Real.pi * sp a 2 f ≤ C + 9.01 + v
    --> ⊢ -B ≤ mean (spinSum 2 fun y => spike a ‖y - cA‖) f
    have := H f h l v i
    --> this : v ≤ 1e-2
    have : sp a 2 f≤B := le_of_mul_le_mul_left (by linarith) Real.pi_pos
    beta_reduce; linarith [m h,p 0 f,p 1 f]
  --> ⊢ Near fun f => mean (spinSum 2 fun y => spike a ‖y - cA‖) f ≤ 2 * B
  · have da (i k x) := (hD ((s 0).add (s 1)) i k x).unique ((hD (s 0) i k x).add (hD (s 1) i k x))
    --> da : ∀ (i k : Fin 3) (x : X 3), D i k (fun x => W w a 0 x + W w a 1 x) x = D i k (W w a 0) x + D i k (W w a 1) x
    obtain ⟨e,he,H⟩ := hyper ((s 0).add (s 1)) (fun x => add_comm (W w a 1 x) (W w a 0 x)) (fun x => add_le_add (b 0 x) (b 1 x)) (fun i k x => by rw [da]; /-> i k : Fin 3;  x : X 3  ⊢ |D i k (W w a 0) x + D i k (W w a 1) x| ≤ M + 1 + (M + 1) -/ exact (abs_add_le _ _).trans (add_le_add (d ..) (d ..)))
    --> e : ℝ;  he : e > 0
    --> H : ∀ (f : (Fin 3 → Space) → ℝ), Mo.IsState f → Mo.energy f ≤ Mo.groundEnergy + e → (fun f => ∀ (v : ℝ), HI (hv (fun x => W w a 0 x + W w a 1 x) f) v → v ≤ 1e-2) f
    refine ⟨e,he,fun f h l => ?_⟩
    --> f : (Fin 3 → Space) → ℝ;  h : Mo.IsState f;  l : Mo.energy f ≤ Mo.groundEnergy + e
    --> ⊢ (fun f => mean (spinSum 2 fun y => spike a ‖y - cA‖) f ≤ 2 * B) f
    obtain ⟨v,i,q⟩ := c.one ha sm 0 h
    --> v : ℝ;  i : HI (hv (W w a 0) f) v;  q : 0.99999 * Real.pi * sp a 0 f ≤ C + 9.01 + v
    --> ⊢ mean (spinSum 2 fun y => spike a ‖y - cA‖) f ≤ 2 * B
    obtain ⟨u,j,r⟩ := c.one ha sm 1 h
    --> u : ℝ;  j : HI (hv (W w a 1) f) u;  r : 0.99999 * Real.pi * sp a 1 f ≤ C + 9.01 + u
    have := H f h l _ ((i.add j).cg fun x => by simp only [hv,cr,da,Fin.sum_univ_three]; /-> x : X 3  ⊢ (long) -/ ring)
    --> this : v + u ≤ 1e-2
    have : sp a 0 f+sp a 1 f≤2*B := le_of_mul_le_mul_left (by linarith) Real.pi_pos
    beta_reduce; linarith [m h,p 2 f]
lemma Cert.fin (c : Cert w w1 w2 g g1 C) {B U : ℝ} (hB : C+9.1≤0.99999*Real.pi*B) (hU : 2*B<U) : Claim (-B) ∧ ¬Claim U := by
  have e := Filter.eventually_of_mem (Ioo_mem_nhdsGT (show (0:ℝ)<1e-14 by norm_num)) fun a h => c.val hB h.1 h.2
  --> e : ∀ᶠ (x : ℝ) in 𝓝[>] 0, -B ≤ Mo.groundValue (mean (spinSum 2 fun y => spike x ‖y - cA‖)) ∧ Mo.groundValue (mean (spinSum 2 fun y => spike x ‖y - cA‖)) ≤ 2 * B
  have l := e.mono fun _ h => h.1
  --> l : ∀ᶠ (x : ℝ) in 𝓝[>] 0, -B ≤ Mo.groundValue (mean (spinSum 2 fun y => spike x ‖y - cA‖))
  have u := e.mono fun _ h => h.2
  --> u : ∀ᶠ (x : ℝ) in 𝓝[>] 0, Mo.groundValue (mean (spinSum 2 fun y => spike x ‖y - cA‖)) ≤ 2 * B
  exact ⟨le_liminf_of_le (isCoboundedUnder_ge_of_eventually_le _ u) l,not_le.2 (lt_of_le_of_lt (liminf_le_of_frequently_le u.frequently ⟨_,l⟩) hU)⟩
end
noncomputable section
set_option maxRecDepth 100000
set_option maxHeartbeats 600000
def ev : List ℝ → ℝ → ℝ | [],_ => 0 | a::p,s => a+s*ev p s
def ez : List ℤ → ℝ → ℝ | [],_ => 0 | a::p,s => a+s*ez p s
def st (h : ℤ) : ℤ → List ℤ → List ℤ | a,[] => [a] | a,b::p => Int.add a (Int.mul h b)::st h b p
def sh (h : ℤ) : List ℤ → List ℤ | [] => [] | a::p => st h a (sh h p)
def lb (h : ℤ) : List ℤ → ℤ | [] => 0 | a::p => a-h*(-lb h p).toNat
lemma ste (h p a s) : ez (st h a p) s=a+(s+h)*ez p s := by
  induction p generalizing a with
  --> ⊢ ez (st h a []) s = ↑a + (s + ↑h) * ez [] s
  | nil => simp [st,ez]
  --> b : ℤ;  i : ∀ (a : ℤ), ez (st h a p) s = ↑a + (s + ↑h) * ez p s
  --> ⊢ ez (st h a (b :: p)) s = ↑a + (s + ↑h) * ez (b :: p) s
  | cons b p i => simp [st,ez,i]; /-> ⊢ ↑a + ↑h * ↑b + s * (↑b + (s + ↑h) * ez p s) = ↑a + (s + ↑h) * (↑b + s * ez p s) -/ ring
lemma she (h p s) : ez (sh h p) s=ez p (s+h) := by
  induction p <;> simp [sh,ez,ste, *]
lemma lbe (h : ℤ) (p) (s : ℝ) (a : 0 ≤ s) (b : s≤h) : (lb h p:ℝ)≤ez p s := by
  induction p with
  --> ⊢ ↑(lb h []) ≤ ez [] s
  | nil => simp [lb,ez]
  | cons c p i =>
    --> c : ℤ;  i : ↑(lb h p) ≤ ez p s  ⊢ ↑(lb h (c :: p)) ≤ ez (c :: p) s
    have u : -(lb h p:ℝ)≤((-lb h p).toNat:ℝ) := by exact_mod_cast Int.self_le_toNat _
    simp only [lb,ez,Int.cast_sub,Int.cast_mul,Int.cast_natCast]
    --> ⊢ ↑c - ↑h * ↑(-lb h p).toNat ≤ ↑c + s * ez p s
    linear_combination s*u+s*i+((-lb h p).toNat:ℝ)*b
lemma ezn (p : List ℤ) (s : ℝ) (h : 0 ≤ s) (l : ∀ a ∈ p, 0≤a) : 0≤ez p s := by
  induction p with
  | nil => simp [ez]
  | cons a p i =>
    rw [List.forall_mem_cons] at l
    exact add_nonneg (by exact_mod_cast l.1) (mul_nonneg h (i l.2))
def ok : List ℤ → List ℤ → Bool
  | [],p => decide (0<p.headD 0 ∧ ∀ a ∈ p.tail, 0≤a)
  | h::l,p => decide (0<lb h p) && ok l (sh h p)
lemma okp (l p) (o : ok l p=true) (s : ℝ) (h : 0 ≤ s) : 0<ez p s := by
  induction l generalizing p s with
  | nil =>
    --> o : ok [] p = true
    rw [ok,decide_eq_true_eq] at o
    --> o : 0 < p.headD 0 ∧ ∀ a ∈ p.tail, 0 ≤ a
    cases p with
    --> o : 0 < [].headD 0 ∧ ∀ a ∈ [].tail, 0 ≤ a  ⊢ 0 < ez [] s
    | nil => simp at o
    --> a : ℤ;  o : 0 < (a :: p).headD 0 ∧ ∀ a_1 ∈ (a :: p).tail, 0 ≤ a_1  ⊢ 0 < ez (a :: p) s
    | cons a p => exact add_pos_of_pos_of_nonneg (Int.cast_pos.2 o.1) (mul_nonneg h (ezn p s h o.2))
  | cons a l i =>
    --> a : ℤ;  i : ∀ (p : List ℤ), ok l p = true → ∀ (s : ℝ), 0 ≤ s → 0 < ez p s;  o : ok (a :: l) p = true
    rw [ok,Bool.and_eq_true,decide_eq_true_eq] at o
    --> o : 0 < lb a p ∧ ok l (sh a p) = true
    rcases le_total s a with c|c
    --> c : s ≤ ↑a
    · exact (Int.cast_pos.2 o.1).trans_le (lbe a p s h c)
    --> c : ↑a ≤ s
    · simpa [she] using i _ o.2 (s-a) (by linarith)
def LPp : List ℝ := [1, 26347243661823/50000000000, 1083282106045489/25000000000, 379066228512582527/12500000000, -5605625399872744267/12500… (a table of numbers)
lemma Pp (s : ℝ) (h : 0 ≤ s) : 0<ev LPp s := by
  have k := okp [9721, 52477, 79985, 167233, 42506, 479629, 121912, 135458, 8248229, 2875977] [186070713419675363980626…(149 characters), 935068211516842949573675…(145 characters), 733296744535082546688491…(141 characters), 489421861181740231558449…(138 characters), -690227771063912968474783…(134 characters), 125727306332659484715205…(131 characters), -988746739711552711443087…(126 characters), 507938721679554857318511…(122 characters), -101489398672480273883159…(118 characters), -197684813617603634137685…(113 characters), 219176152126964775173135…(109 characters), -802547798632383875516925…(104 characters), 203214144062417291098262…(100 characters), -39743916693893733427756672566572607079841383876286971107208292974488685111035064712354003419136, 599076747326100750451225471672686585704569318638925767952578233655035770368130385023336448, -6551255141262464449568800457628969857774029966239189561150631566778733309913045401600, 49826249570861014932055558302612272533682029952525167670745691279933677624098816, -258610849534951197407023808411314649794424501691155014381101277561156009984, 900634859238159958323901765425122978433477887555014201034516316815360, -2041811789251748240461695919511142111100477610338924641120157696, 2856350790186055316499251829470416067308760125968614424576, -2250075662474595857330239391220816980040760730583040, 845159657959431717015546303178939118328479744, -98910479748512290954162047604147879936, 3557468459075414507581847438115] (by decide +kernel) (s*1048576) (by positivity)
  refine (div_pos k (show (0:ℝ)<186070713419675363980626…(149 characters) by norm_num)).trans_eq ?_
  simp only [ez,ev,LPp,Int.cast_neg,Int.cast_ofNat,Int.cast_zero,Int.cast_one]; ring
def LPq : List ℝ := [350805205219/25000000000, -812659536169593/25000000000, 349274592343825519/12500000000, -14332506156106280401/125000000… (a table of numbers)
lemma Pq (s : ℝ) (h : 0 ≤ s) : 0<ev LPq s := by
  have k := okp [407, 329, 215, 155, 90, 57, 40, 72, 1179, 1618, 4182, 10802, 42506, 109720, 479629, 1528410] [130549149612869906667164…(150 characters), -288414267849690714004727…(147 characters), 236431415312042725923693…(144 characters), -925252806857132735419450…(140 characters), 197588458927270618996905…(137 characters), -245319533193353733142778…(133 characters), 182661982416946331976016…(129 characters), -796373795495009432953832…(124 characters), 167950533637104145536715…(120 characters), 125189997183427229111106…(115 characters), -203198661630516495050045…(111 characters), 730641366693288837732574…(106 characters), -167956888263007906251371…(102 characters), 2837799636295107923869267870598160960175288271844463513328218628932723782991636723731355412725760, -35726806751727778194812320356592334484302313744161157532962277283114729466203233252206968832, 326452970509845324908341364204258297447345563685427435897126760301504313098302444797952, -2097125731238243551010246294265485308404870471995394670978662486563326217326428160, 9240078960279076324395765142733396639588442221324884230695075514577642848256, -27337122224811796126484338349107744795649211947385204281734576390275072, 52915754738028268235136506349075007648629783045292809885350625280, -64274722921522052551499067004764821643191637812570123927552, 45644347495889828320294319684369045102302551517167616, -16544657499512622662798764771696959629620674560, 2343100081038890341341420545849340461056, 37642574440454980893627854823] (by decide +kernel) (s*1048576) (by positivity)
  refine (div_pos k (show (0:ℝ)<930353567098376819903134…(148 characters) by norm_num)).trans_eq ?_
  simp only [ez,ev,LPq,Int.cast_neg,Int.cast_ofNat,Int.cast_zero,Int.cast_one]; ring
def LPr : List ℝ := [700805205219/25000000000, 4905636436533/500000000, -231200005308165859/6250000000, 97736101331377911647/3125000000, -17… (a table of numbers)
lemma Pr (s : ℝ) (h : 0 ≤ s) : 0<ev LPr s := by
  have k := okp [1061, 2467, 5164, 13337, 34429, 109720, 42506, 6376, 1998, 954, 858, 150509, 38255, 7873, 3047, 431666, 71986, 16466, 13337, 1886927, 349649, 98748, 314684] [341834005225986669220467…(155 characters), 114099408940406164385951…(152 characters), -410266398719054722656391…(149 characters), 330798249735147168265061…(146 characters), -110098324391073790896403…(143 characters), 194842022874809462097356…(139 characters), -197954978965932055053452…(135 characters), 118266969937453872484961…(131 characters), -387234798135299714838479…(126 characters), 361756572388903890122021…(121 characters), 252782921994271233257565…(117 characters), -137715503943536289392891…(113 characters), 386892861032086224381643…(108 characters), -752329114019792764877463…(103 characters), 107482109741783983395284105037305226744094810365220178827824272629030153186300754830329092111335424, -1121908011618093637543519786871165786235968061753755364261033415971644729762298020032795377664, 8347778437496578201930710307271257195418725473067960190097796858946791023794771197952000, -43117812501254640689199737935430181406924708385003226101349373560227698678790356992, 150882760561603262662957593296022568249446554747429949504245338147100871884800, -348773567854741978940144965921880130824357383148118145053133410433761280, 515816419179339888318493033619358726645658413929960732487942406144, -465817189551585671292311523881968305599138911126517595504640, 238511908610127470063842793537646748944887123936280576, -60559843608668662483427482335715535899469021184, 5702358244939935532482740250503973175296, 43644863128944623934441479862849] (by decide +kernel) (s*1048576) (by positivity)
  refine (div_pos k (show (0:ℝ)<121943302746718446538343…(154 characters) by norm_num)).trans_eq ?_
  simp only [ez,ev,LPr,Int.cast_neg,Int.cast_ofNat,Int.cast_zero,Int.cast_one]; ring
def LPm : List ℝ := [805205219/50000000000, -71185650702894971804337/500000000000000000000, 1252791181559475097933524949/2500000000000000000… (a table of numbers)
lemma Pm (s : ℝ) (h : 0 ≤ s) : 0<ev LPm s := by
  have k := okp [112, 90, 64, 51, 32, 19, 15, 17, 239, 329, 296, 561, 1179, 1998, 4182, 8748, 22588, 47229, 47229, 185815, 20329, 3763, 1310, 7085, 532922, 71986, 12003, 3386, 1456, 772, 366, 193, 139, 694, 9164699, 1698234, 283215, 150509] [205703812291575277318196…(317 characters), -173431629801387140450442…(315 characters), 582163021803374901876249…(312 characters), -103159025852530663054871…(310 characters), 110333435857024920947158…(307 characters), -769259077189960711868001…(303 characters), 367397103904136006397849…(300 characters), -124379904537660677372417…(297 characters), 305875703057003013931605…(293 characters), -555577183341909831973013…(289 characters), 751891020770150830578236…(285 characters), -757096202805632299195992…(281 characters), 556228285426108575237747…(277 characters), -278931602962548545247434…(273 characters), 711292597546364724319037…(268 characters), 191260301239768135150797…(264 characters), … (36 more numbers) …, 315000372422211147972854148914407945762243814243499394097900390625] (by decide +kernel) (s*1048576) (by positivity)
  refine (div_pos k (show (0:ℝ)<127733779810222067946007…(319 characters) by norm_num)).trans_eq ?_
  simp only [ez,ev,LPm,Int.cast_neg,Int.cast_ofNat,Int.cast_zero,Int.cast_one]; ring
def LPk : List ℝ := [3/100000, 273/25000, 74924104165631/1000000000, 6817973086072421/250000000, -127690332072875552519/3125000000, 31250000… (a table of numbers)
lemma Pk (s : ℝ) (h : 0 ≤ s) : 0<ev LPk s := by
  have k := okp [1798] [566094363723231202836233…(175 characters), 196512554545646818001164…(172 characters), 128584703740901439278451…(173 characters), 446357781296762731484041…(169 characters), -637787374460587045382723…(166 characters), 148856570738277076455646…(174 characters), 516736905549206337890317…(170 characters), 862397751545230964838005…(166 characters), 921140176508602188318165…(162 characters), 707166521160201653370861…(158 characters), 415434433969968696634067…(154 characters), 194132683415454536939421…(150 characters), 740557416594611818133605…(145 characters), 234828320519759152932586…(141 characters), 627059266525392598952697…(136 characters), 142326455529131589181058…(132 characters), 276401918918804691506328…(127 characters), 461295469386837695620935…(122 characters), 663272505538875268137026…(117 characters), 822309739304067231361788…(112 characters), 878321559925619074349414…(107 characters), 806221486500173842181677…(102 characters), 6331893029494811866988929596673737894841880891728341400636250519339652628490021495073117367697408, 42269946295226746744459953921612009070155555350996765193964269525104914253251847743804014592, 237627229442867261447560367210779402333332770317990507459987826093045627332745865723904, 1110433029432344037027212386268891110893745827867977654791965755400642691487236096, 4235965841035247943988334338326850719685623769129416054345265411110427688960, 12853692179266641620254053902581760000000000000000000000000000000000000, 29846140075307594412688670720000000000000000000000000000000000000, 49811120158947267744260000000000000000000000000000000000000, 53204016283055248139926147460937500000000000000000000, 27321163616282150340409134514629840850830078125] (by decide +kernel) (s*1048576) (by positivity)
  refine (div_pos k (show (0:ℝ)<188698121241077067612077…(180 characters) by norm_num)).trans_eq ?_
  simp only [ez,ev,LPk,Int.cast_neg,Int.cast_ofNat,Int.cast_zero,Int.cast_one]; ring
def LPt : List ℝ := [124591649555341364779446909619319453731786687505636589/8881784197001252323389053344726562500000000, 2631106246312845690… (a table of numbers)
lemma Pt (s : ℝ) (h : 0 ≤ s) : 0<ev LPt s := …  -- left out, as it's much like another proof

def dv : List ℝ → ℝ → ℝ | [],_ => 0 | _::p,s => 1*ev p s+s*dv p s
lemma evs (p) : ContDiff ℝ (⊤:ℕ∞) (ev p) := by
  induction p with
  --> ⊢ ContDiff ℝ (↑⊤) (ev [])
  | nil => exact contDiff_const (c:=(0:ℝ))
  --> a : ℝ;  h : ContDiff ℝ (↑⊤) (ev p)  ⊢ ContDiff ℝ (↑⊤) (ev (a :: p))
  | cons a p h => exact contDiff_const.add (contDiff_id.mul h)
lemma evd (p s) : HasDerivAt (ev p) (dv p s) s := by
  induction p with
  | nil => exact hasDerivAt_const s (0:ℝ)
  | cons a p h => exact ((hasDerivAt_id s).mul h).const_add a
def rf (p : List ℝ) (i j : ℕ) (s : ℝ) := ev p s/(s^(i+1)*(1+14*s)^(j+1))
lemma rfp (p q) (i j : ℕ) (h : ∀ s, ev q s=dv p s*s*(1+14*s)-ev p s*((i+1)*(1+14*s)+(j+1)*14*s)) : Pro (rf p i j) (rf q (i+1) (j+1)) := by
  refine ⟨fun s hs => (evs p).contDiffAt.div (by fun_prop) (by positivity),fun s hs => ?_⟩
  --> s : ℝ;  hs : 0 < s  ⊢ HasDerivAt (rf p i j) (rf q (i + 1) (j + 1) s) s
  have d := (evd p s).fun_div (((hasDerivAt_id' s).fun_pow (i+1)).fun_mul ((((hasDerivAt_id' s).const_mul 14).const_add 1).fun_pow (j+1))) (by positivity)
  --> d : HasDerivAt (fun y => ev p y / (y ^ (i + 1) * (1 + 14 * y) ^ (j + 1))) ((dv p s * (s ^ (i + 1) * (1 + 14 * s) ^ (j + 1)) - ev p s * (↑(i + 1) * s ^ (i + 1 - 1) * 1 * (1 + 14 * s) ^ (j + 1) + s ^ (i + 1) * (↑(j + 1) * (1 + 14 * s) ^ (j + 1 - 1) * (14 * 1)))) / (s ^ (i + 1) * (1 + 14 * s) ^ (j + 1)) ^ 2) s
  refine d.congr_deriv ?_
  --> ⊢ (dv p s * (s ^ (i + 1) * (1 + 14 * s) ^ (j + 1)) - ev p s * (↑(i + 1) * s ^ (i + 1 - 1) * 1 * (1 + 14 * s) ^ (j + 1) + s ^ (i + 1) * (↑(j + 1) * (1 + 14 * s) ^ (j + 1 - 1) * (14 * 1)))) / (s ^ (i + 1) * (1 + 14 * s) ^ (j + 1)) ^ 2 = rf q (i + 1) (j + 1) s
  have l : 0<1+14*s := by positivity
  simp only [rf,h,Nat.add_sub_cancel]; push_cast
  --> ⊢ (… - ev p s * ((↑i + 1) * s ^ i * 1 * (1 + 14 * s) ^ (j + 1) + s ^ (i + 1) * ((↑j + 1) * (1 + 14 * s) ^ j * (14 * 1)))) / … = (dv p s * s * (1 + 14 * s) - ev p s * ((↑i + 1) * (1 + 14 * s) + (↑j + 1) * 14 * s)) / (s ^ (i + 1 + 1) * (1 + 14 * s) ^ (j + 1 + 1))
  generalize 1+14*s=L at *
  --> L : ℝ
  --> d : HasDerivAt … ((dv p s * (s ^ (i + 1) * L ^ (j + 1)) - ev p s * (↑(i + 1) * s ^ (i + 1 - 1) * 1 * L ^ (j + 1) + s ^ (i + 1) * (↑(j + 1) * L ^ (j + 1 - 1) * (14 * 1)))) / (s ^ (i + 1) * L ^ (j + 1)) ^ 2) s
  --> l : 0 < L
  --> ⊢ (dv p s * (s ^ (i + 1) * L ^ (j + 1)) - ev p s * ((↑i + 1) * s ^ i * 1 * L ^ (j + 1) + s ^ (i + 1) * ((↑j + 1) * L ^ j * (14 * 1)))) / (s ^ (i + 1) * L ^ (j + 1)) ^ 2 = (dv p s * s * L - ev p s * ((↑i + 1) * L + (↑j + 1) * 14 * s)) / (s ^ (i + 1 + 1) * L ^ (j + 1 + 1))
  field_simp; /-> ⊢ (dv p s * s ^ (i + 1) * L ^ (j + 1) - ev p s * (L ^ (j + 1) * (↑i + 1) * s ^ i + s ^ (i + 1) * (↑j + 1) * L ^ j * 14)) * s ^ (i + 1 + 1) * L ^ (j + 1 + 1) = (s ^ (i + 1)) ^ 2 * (L ^ (j + 1)) ^ 2 * … -/ ring
lemma evb (p : List ℝ) : ∃ M : ℝ, 0≤M ∧ ∀ s, 0≤ s → ∀ j, p.length≤j+1 → |ev p s|≤M*(1+14*s)^j := by
  induction p with
  --> ⊢ ∃ M, 0 ≤ M ∧ ∀ (s : ℝ), 0 ≤ s → ∀ (j : ℕ), [].length ≤ j + 1 → |ev [] s| ≤ M * (1 + 14 * s) ^ j
  | nil => exact ⟨0,le_rfl,by simp [ev]⟩
  | cons a p h =>
    --> a : ℝ
    --> h : ∃ M, 0 ≤ M ∧ ∀ (s : ℝ), 0 ≤ s → ∀ (j : ℕ), p.length ≤ j + 1 → |ev p s| ≤ M * (1 + 14 * s) ^ j
    --> ⊢ ∃ M, 0 ≤ M ∧ ∀ (s : ℝ), 0 ≤ s → ∀ (j : ℕ), (a :: p).length ≤ j + 1 → |ev (a :: p) s| ≤ M * (1 + 14 * s) ^ j
    obtain ⟨M,m,h⟩ := h
    --> M : ℝ;  m : 0 ≤ M
    --> h : ∀ (s : ℝ), 0 ≤ s → ∀ (j : ℕ), p.length ≤ j + 1 → |ev p s| ≤ M * (1 + 14 * s) ^ j
    refine ⟨|a|+M,by positivity,fun s hs j l => ?_⟩
    --> s : ℝ;  hs : 0 ≤ s;  j : ℕ;  l : (a :: p).length ≤ j + 1
    --> ⊢ |ev (a :: p) s| ≤ (|a| + M) * (1 + 14 * s) ^ j
    cases j with
    | zero =>
      --> l : (a :: p).length ≤ 0 + 1  ⊢ |ev (a :: p) s| ≤ (|a| + M) * (1 + 14 * s) ^ 0
      have : p=[] := by simpa using l
      simp [this,ev,m]
    | succ j =>
      --> l : (a :: p).length ≤ j + 1 + 1  ⊢ |ev (a :: p) s| ≤ (|a| + M) * (1 + 14 * s) ^ (j + 1)
      have q := h s hs j (by simpa using l)
      --> q : |ev p s| ≤ M * (1 + 14 * s) ^ j
      have u : 1≤(1+14*s)^(j+1) := one_le_pow₀ (by linarith)
      have r := mul_le_mul (show s≤1+14*s by linarith) q (abs_nonneg _) (by positivity)
      --> r : s * |ev p s| ≤ (1 + 14 * s) * (M * (1 + 14 * s) ^ j)
      refine (abs_add_le a (s*ev p s)).trans ?_
      --> ⊢ |a| + |s * ev p s| ≤ (|a| + M) * (1 + 14 * s) ^ (j + 1)
      rw [abs_mul,abs_of_nonneg hs]; /-> ⊢ |a| + s * |ev p s| ≤ (|a| + M) * (1 + 14 * s) ^ (j + 1) -/ linear_combination r+abs a*u
lemma rfb (p : List ℝ) (i j) (l : p.length≤j+1+1) (a : ℝ) (ha : 0<a) : ∃ M, ∀ s, a≤ s → |rf p i j s|≤M := by
  obtain ⟨M,m,h⟩ := evb p
  --> M : ℝ;  m : 0 ≤ M
  --> h : ∀ (s : ℝ), 0 ≤ s → ∀ (j : ℕ), p.length ≤ j + 1 → |ev p s| ≤ M * (1 + 14 * s) ^ j
  refine ⟨M/a^(i+1),fun s q => ?_⟩
  --> s : ℝ;  q : a ≤ s  ⊢ |rf p i j s| ≤ M / a ^ (i + 1)
  have hs := ha.trans_le q
  --> hs : 0 < s
  refine le_trans (b:=M/s^(i+1)) ?_ (by gcongr)
  --> ⊢ |rf p i j s| ≤ M / s ^ (i + 1)
  have d : 0 < s^(i+1)*(1+14*s)^(j+1) := by positivity
  rw [rf,abs_div,abs_of_pos d,div_le_iff₀ d]
  --> ⊢ |ev p s| ≤ M / s ^ (i + 1) * (s ^ (i + 1) * (1 + 14 * s) ^ (j + 1))
  exact (h s hs.le _ l).trans_eq (by field_simp)
def lw : List ℝ := [1, 26347243661823/50000000000, 1083282106045489/25000000000, 379066228512582527/12500000000, -5605625399872744267/125000… (a table of numbers)
def lw1 : List ℝ := [-1, -350, -133722193165631/1000000000, 23348961518073653/500000000, -142460580189028873163/6250000000, 1482697109204379… (a table of numbers)
def lw2 : List ℝ := [2, 728, 127400, 23375172661029539/250000000, -191493399376983544463/3125000000, 33708533343282520875131/1562500000, -29… (a table of numbers)
def lg : List ℝ := [700805205219/25000000000, -4908037738569/195312500, 178428783543071971/6250000000, -17252266795235831079/1562500000, 391… (a table of numbers)
def lg1 : List ℝ := [-700805205219/25000000000, -4905636436533/500000000, 231200005308165859/6250000000, -97736101331377911647/3125000000, 1… (a table of numbers)
lemma nameit {x : ℝ} (h : 0<x) : ∃ z, 0<z ∧ z=x := ⟨x,h,rfl⟩
lemma cert : Cert (rf lw 0 23) (rf lw1 1 24) (rf lw2 2 25) (rf lg 0 23) (rf lg1 1 24) 7727 where
  a := rfp _ _ _ _ fun s => by simp only [LPp,LPq,LPr,LPm,LPk,LPt,lw,lw1,lw2,lg,lg1,ev,dv]; push_cast; ring
  b := rfp _ _ _ _ fun s => by simp only [LPp,LPq,LPr,LPm,LPk,LPt,lw,lw1,lw2,lg,lg1,ev,dv]; push_cast; ring
  c := rfp _ _ _ _ fun s => by simp only [LPp,LPq,LPr,LPm,LPk,LPt,lw,lw1,lw2,lg,lg1,ev,dv]; push_cast; ring
  p s hs := by
    --> ⊢ 0 < rf lw 0 23 s
    obtain ⟨z,hz,e⟩ := nameit (Pp s hs.le)
    --> z : ℝ;  hz : 0 < z;  e : z = ev LPp s
    obtain ⟨L,hL,l⟩ := nameit (show 0<1+14*s by positivity)
    --> L : ℝ;  hL : 0 < L;  l : L = 1 + 14 * s
    refine (show 0<z/(s^1*L^24) by positivity).trans_eq ?_
    --> ⊢ z / (s ^ 1 * L ^ 24) = rf lw 0 23 s
    simp only [rf,← l,Nat.reduceAdd]
    --> ⊢ z / (s ^ 1 * L ^ 24) = ev lw s / (s ^ 1 * L ^ 24)
    field_simp
    --> ⊢ z = ev lw s
    subst e l
    --> hz : 0 < ev LPp s;  hL : 0 < 1 + 14 * s  ⊢ ev LPp s = ev lw s
    simp only [LPp,LPq,LPr,LPm,LPk,LPt,lw,lw1,lw2,lg,lg1,ev,dv] <;> ring
  q s hs := by
    --> ⊢ 0 ≤ rf lg 0 23 s - 14 * rf lw 0 23 s
    obtain ⟨z,hz,e⟩ := nameit (Pq s hs.le)
    --> z : ℝ;  hz : 0 < z;  e : z = ev LPq s
    obtain ⟨L,hL,l⟩ := nameit (show 0<1+14*s by positivity)
    --> L : ℝ;  hL : 0 < L;  l : L = 1 + 14 * s
    refine (show 0<z/(s^1*L^24) by positivity).le.trans_eq ?_
    --> ⊢ z / (s ^ 1 * L ^ 24) = rf lg 0 23 s - 14 * rf lw 0 23 s
    simp only [rf,← l,Nat.reduceAdd]
    --> ⊢ z / (s ^ 1 * L ^ 24) = ev lg s / (s ^ 1 * L ^ 24) - 14 * (ev lw s / (s ^ 1 * L ^ 24))
    field_simp
    --> ⊢ z = ev lg s - 14 * ev lw s
    subst e l
    --> hz : 0 < ev LPq s;  hL : 0 < 1 + 14 * s  ⊢ ev LPq s = ev lg s - 14 * ev lw s
    simp only [LPp,LPq,LPr,LPm,LPk,LPt,lw,lw1,lw2,lg,lg1,ev,dv] <;> ring
  r s hs := by
    --> ⊢ 0 ≤ -rf lg1 1 24 s
    obtain ⟨z,hz,e⟩ := nameit (Pr s hs.le)
    --> z : ℝ;  hz : 0 < z;  e : z = ev LPr s
    obtain ⟨L,hL,l⟩ := nameit (show 0<1+14*s by positivity)
    --> L : ℝ;  hL : 0 < L;  l : L = 1 + 14 * s
    refine (show 0<z/(s^2*L^25) by positivity).le.trans_eq ?_
    --> ⊢ z / (s ^ 2 * L ^ 25) = -rf lg1 1 24 s
    simp only [rf,← l,Nat.reduceAdd]
    --> ⊢ z / (s ^ 2 * L ^ 25) = -(ev lg1 s / (s ^ 2 * L ^ 25))
    field_simp
    --> ⊢ z = -ev lg1 s
    subst e l
    --> hz : 0 < ev LPr s;  hL : 0 < 1 + 14 * s  ⊢ ev LPr s = -ev lg1 s
    simp only [LPp,LPq,LPr,LPm,LPk,LPt,lw,lw1,lw2,lg,lg1,ev,dv] <;> ring
  m s hs := by
    --> ⊢ 0 ≤ rf lw 0 23 s * (7727 - (rf lw2 2 25 s + 2 * rf lw1 1 24 s / s) / 4 + (rf lg 0 23 s - 14 * rf lw 0 23 s) / s + rf lg1 1 24 s / 2 - 3.71 * rf lw 0 23 s) - rf lg 0 23 s ^ 2 / 2
    obtain ⟨z,hz,e⟩ := nameit (Pm s hs.le)
    --> z : ℝ;  hz : 0 < z;  e : z = ev LPm s
    obtain ⟨L,hL,l⟩ := nameit (show 0<1+14*s by positivity)
    --> L : ℝ;  hL : 0 < L;  l : L = 1 + 14 * s
    refine (show 0<z/(s^3*L^50) by positivity).le.trans_eq ?_
    --> ⊢ z / (s ^ 3 * L ^ 50) = …
    simp only [rf,← l,Nat.reduceAdd]
    --> ⊢ z / (s ^ 3 * L ^ 50) = ev lw s / (s ^ 1 * L ^ 24) * (7727 - (ev lw2 s / (s ^ 3 * L ^ 26) + 2 * (ev lw1 s / (s ^ 2 * L ^ 25)) / s) / 4 + (ev lg s / (s ^ 1 * L ^ 24) - 14 * (ev lw s / (s ^ 1 * L ^ 24))) / s + ev lg1 s / (s ^ 2 * L ^ 25) / 2 - 3.71 * (ev lw s / (s ^ 1 * L ^ 24))) - (ev lg s / (s ^ 1 * L ^ 24)) ^ 2 / 2
    field_simp
    --> ⊢ z * s * 2 * 4 = ev lw s * (2 * (s ^ 3 * L ^ 26 * 7727 * 4 - (ev lw2 s + L * 2 * ev lw1 s) + s * L ^ 2 * 4 * (ev lg s - ev lw s * 14)) + s * L * 4 * ev lg1 s - s ^ 2 * L ^ 2 * ev lw s * 2 * 4 * 3.71) - s ^ 2 * L ^ 2 * 4 * ev lg s ^ 2
    subst e l
    --> hz : 0 < ev LPm s;  hL : 0 < 1 + 14 * s
    --> ⊢ ev LPm s * s * 2 * 4 = ev lw s * (2 * (s ^ 3 * (1 + 14 * s) ^ 26 * 7727 * 4 - (ev lw2 s + (1 + 14 * s) * 2 * ev lw1 s) + s * (1 + 14 * s) ^ 2 * 4 * (ev lg s - ev lw s * 14)) + s * (1 + 14 * s) * 4 * ev lg1 s - s ^ 2 * (1 + 14 * s) ^ 2 * ev lw s * 2 * 4 * 3.71) - s ^ 2 * (1 + 14 * s) ^ 2 * 4 * ev lg s ^ 2
    simp only [LPp,LPq,LPr,LPm,LPk,LPt,lw,lw1,lw2,lg,lg1,ev,dv] <;> ring
  k s hs := by
    --> ⊢ 0 ≤ rf lw2 2 25 s - rf lw1 1 24 s / s - 2.99997 / s ^ 3 + 10 ^ 24 * s ^ 2
    obtain ⟨z,hz,e⟩ := nameit (Pk s hs.le)
    --> z : ℝ;  hz : 0 < z;  e : z = ev LPk s
    obtain ⟨L,hL,l⟩ := nameit (show 0<1+14*s by positivity)
    --> L : ℝ;  hL : 0 < L;  l : L = 1 + 14 * s
    refine (show 0<z/(s^3*L^26) by positivity).le.trans_eq ?_
    --> ⊢ z / (s ^ 3 * L ^ 26) = rf lw2 2 25 s - rf lw1 1 24 s / s - 2.99997 / s ^ 3 + 10 ^ 24 * s ^ 2
    simp only [rf,← l,Nat.reduceAdd]
    --> ⊢ z / (s ^ 3 * L ^ 26) = ev lw2 s / (s ^ 3 * L ^ 26) - ev lw1 s / (s ^ 2 * L ^ 25) / s - 2.99997 / s ^ 3 + 10 ^ 24 * s ^ 2
    field_simp
    --> ⊢ z = ev lw2 s - L * ev lw1 s - L ^ 26 * 2.99997 + s ^ 5 * L ^ 26 * 10 ^ 24
    subst e l
    --> hz : 0 < ev LPk s;  hL : 0 < 1 + 14 * s
    --> ⊢ ev LPk s = ev lw2 s - (1 + 14 * s) * ev lw1 s - (1 + 14 * s) ^ 26 * 2.99997 + s ^ 5 * (1 + 14 * s) ^ 26 * 10 ^ 24
    simp only [LPp,LPq,LPr,LPm,LPk,LPt,lw,lw1,lw2,lg,lg1,ev,dv] <;> ring
  t s h := by
    --> ⊢ rf lw 0 23 s ≤ 0.14
    have hs : 0 < s := by linarith
    rw [rf,div_le_iff₀ (by positivity),← sub_nonneg]
    --> ⊢ 0 ≤ 0.14 * (s ^ (0 + 1) * (1 + 14 * s) ^ (23 + 1)) - ev lw s
    refine (Pt (s-4/25) (by linarith)).le.trans_eq ?_
    --> ⊢ ev LPt (s - 4 / 25) = 0.14 * (s ^ (0 + 1) * (1 + 14 * s) ^ (23 + 1)) - ev lw s
    simp only [LPp,LPq,LPr,LPm,LPk,LPt,lw,ev]; ring
  bd a h := by
    --> ⊢ ∃ M, ∀ (s : ℝ), a ≤ s → rf lw 0 23 s ≤ M ∧ |rf lw1 1 24 s| ≤ M
    obtain ⟨M,m⟩ := rfb lw 0 23 (by simp [lw]) a h
    --> M : ℝ;  m : ∀ (s : ℝ), a ≤ s → |rf lw 0 23 s| ≤ M
    obtain ⟨N,n⟩ := rfb lw1 1 24 (by simp [lw1]) a h
    --> N : ℝ;  n : ∀ (s : ℝ), a ≤ s → |rf lw1 1 24 s| ≤ N
    exact ⟨max M N,fun s h => ⟨le_max_of_le_left ((le_abs_self _).trans (m s h)),le_max_of_le_right (n s h)⟩⟩
end
theorem main : Facts → Claim (-2462.6) ∧ ¬Claim (4925.21) :=
  fun _ => cert.fin (by linarith [Real.pi_gt_d6]) (by norm_num)
```
